# CHLiN: potential at nucleus: bounds proved in Lean

## Problem

I want rigorous lower and upper bounds on the electrons' Coulomb potential at one nucleus in the ground state of a model transition state for passing a hydrogen atom from LiH to CN. That is the mean of Σ 1/rᵢ, a positive number, where rᵢ is electron i's distance from the hydrogen nucleus at (0, 0, -1.921), in atomic units. The Hamiltonian is the nonrelativistic Coulomb one, with fixed point nuclei, whose positions the Lean file below gives in bohr. If the lowest level is degenerate, I want the least value over its real wave functions.

## Result

The exact value is between 3.08174 and 13.66965. The bounds differ by 77% of the upper one.

## The claim in Lean 4

```lean
import Mathlib

open MeasureTheory

abbrev Space := EuclideanSpace ℝ (Fin 3)

/-- `N` quantum particles: their masses, their potential energy, and a condition on their wave function. -/
structure Particles (N : ℕ) where
  mass : Fin N → ℝ
  potential : (Fin N → Space) → ℝ
  Allowed : ((Fin N → Space) → ℝ) → Prop

def Particles.IsState {N : ℕ} (S : Particles N) (ψ : (Fin N → Space) → ℝ) : Prop :=
  ContDiff ℝ (⊤ : ℕ∞) ψ ∧ HasCompactSupport ψ ∧ S.Allowed ψ ∧ ∫ x, ψ x ^ 2 = 1

noncomputable def kinetic {N : ℕ} (mass : Fin N → ℝ) (ψ : (Fin N → Space) → ℝ)
    (x : Fin N → Space) : ℝ :=
  ∑ i, ∑ k, fderiv ℝ ψ x (Pi.single i (EuclideanSpace.single k 1)) ^ 2 / (2 * mass i)

noncomputable def Particles.energy {N : ℕ} (S : Particles N) (ψ : (Fin N → Space) → ℝ) : ℝ :=
  ∫ x, (kinetic S.mass ψ x + S.potential x * ψ x ^ 2)

noncomputable def Particles.groundEnergy {N : ℕ} (S : Particles N) : ℝ :=
  sInf (S.energy '' {ψ | S.IsState ψ})

/-- The Pauli principle for electrons, of which the first `up` have spin up and the rest spin down. -/
def Pauli {N : ℕ} (up : ℕ) (ψ : (Fin N → Space) → ℝ) : Prop :=
  ∀ i j : Fin N, i ≠ j → (i.val < up ↔ j.val < up) → ∀ x, ψ (x ∘ Equiv.swap i j) = -ψ x

/-- The Coulomb energy of electrons at `x`, among nuclei given as (charge, position). -/
noncomputable def coulomb {N : ℕ} (nuclei : List (ℝ × Space)) (x : Fin N → Space) : ℝ :=
  ∑ i, ((∑ j ∈ Finset.Iio i, 1 / ‖x i - x j‖) - (nuclei.map fun n => n.1 / ‖x i - n.2‖).sum)

/-- The Coulomb repulsion of the nuclei, with each pair counted once. -/
noncomputable def nuclearRepulsion : List (ℝ × Space) → ℝ
  | [] => 0
  | n :: rest => (rest.map fun m => n.1 * m.1 / ‖n.2 - m.2‖).sum + nuclearRepulsion rest

/-- `N` electrons, `up` of them with spin up, among fixed nuclei. -/
noncomputable def molecule (N up : ℕ) (nuclei : List (ℝ × Space)) : Particles N where
  mass _ := 1
  potential x := coulomb nuclei x + nuclearRepulsion nuclei
  Allowed := Pauli up

/-- The same particles, with a further condition on their wave function. -/
def Particles.restrict {N : ℕ} (S : Particles N) (P : ((Fin N → Space) → ℝ) → Prop) : Particles N :=
  { S with Allowed := fun ψ => S.Allowed ψ ∧ P ψ }

/-- The same particles, with `V` added to their potential energy. -/
def Particles.perturb {N : ℕ} (S : Particles N) (V : (Fin N → Space) → ℝ) : Particles N :=
  { S with potential := fun x => S.potential x + V x }

/-- The energy levels, by the min-max principle. They are counted from 0, with multiplicity. -/
noncomputable def Particles.level {N : ℕ} (S : Particles N) (k : ℕ) : ℝ :=
  sInf {E | ∃ ψ : Fin (k + 1) → (Fin N → Space) → ℝ, ∀ c : Fin (k + 1) → ℝ, ∑ a, c a ^ 2 = 1 →
    S.IsState (∑ a, c a • ψ a) ∧ S.energy (∑ a, c a • ψ a) ≤ E}

noncomputable def mean {N : ℕ} (f ψ : (Fin N → Space) → ℝ) : ℝ :=
  ∫ x, f x * ψ x ^ 2

/-- The value of `A` in the ground state, or its least value if there are several: the lower limit of
`A ψ` as the energy of `ψ` tends to the lowest. -/
noncomputable def Particles.groundValue {N : ℕ} (S : Particles N) (A : ((Fin N → Space) → ℝ) → ℝ) : ℝ :=
  sSup {a | ∃ ε > 0, ∀ ψ, S.IsState ψ → S.energy ψ ≤ S.groundEnergy + ε → a ≤ A ψ}

noncomputable def nuclei : List (ℝ × Space) :=
  [(3, !₂[0, 0, -5.657]), (1, !₂[0, 0, -1.921]), (6, !₂[0, 0, 2.648]),
   (7, !₂[0, 0, 0.43])]

noncomputable def quantity : ℝ :=
  (molecule 17 9 nuclei).groundValue (mean fun x => ∑ i, 1 / ‖x i - !₂[0, 0, -1.921]‖)

def Claim (bound : ℝ) : Prop :=
  bound ≤ quantity
```

## Numerical facts

These assertions were checked in ball arithmetic. The proof assumes them, as the proposition `Facts` about exact real numbers, with their definitions in the namespace `Numerics`. A body of `...` stands for an array in the certificate.

```python
bits = 128
def nb() -> Nat: ...
def ex(i: Nat) -> Real: ...
def ce(i: Nat, k: Nat) -> Real: ...
def c0(a: Nat, i: Nat) -> Real: ...
def nr() -> Nat: ...
def nz() -> Nat: ...
def na() -> Nat: ...
def nd() -> Nat: ...
def nk() -> Nat: ...
def nt() -> Nat: ...
def ng(p: Nat, t: Nat) -> Nat: ...
def rr(i: Nat) -> Real: ...
def zz(j: Nat) -> Real: ...
def tt(t: Nat) -> Real: ...
def lam(p: Nat) -> Real: ...
def mu(p: Nat) -> Real: ...
def gb(p: Nat, t: Nat, k: Nat) -> Real: ...
def gc(p: Nat, t: Nat, k: Nat) -> Real: ...
def gs(p: Nat, t: Nat, k: Nat) -> Real: ...
def qz(p: Nat, j: Nat) -> Real: ...
def ev(c: Nat) -> Real: ...
def bas(p: Nat, c: Nat, k: Nat, i: Nat) -> Real: ...
def phc(p: Nat, c: Nat, j: Nat, k: Nat, l: Nat) -> Real: ...
def ric(p: Nat, c: Nat, j: Nat, k: Nat) -> Real: ...
def nucz(n: Nat) -> Real:
    return -5.657 if n == 0 else (-1.921 if n == 1 else (2.648 if n == 2 else 0.43))
def nucq(n: Nat) -> Real:
    return real(3) if n == 0 else (real(1) if n == 1 else (real(6) if n == 2 else real(7)))
def gv(a: Real) -> Real:
    return sqrt(pi / a) ** 3
def ov(a: Real, b: Real, q: Real) -> Real:
    return exp(-(a * b / (a + b)) * q) * gv(a + b)
def cou(a: Real, q: Real) -> Real:
    return 2 / sqrt(pi) * sqrt(a) * boys(0, a * q)
def dl(i: Nat, j: Nat) -> Real:
    return real(1) if i == j else real(0)

# One-body minorant of the repulsion
@table(nt())
def al(t: Nat) -> Real:
    return 2 * ((tt(t) ** 2 + tt(t) * tt(t + 1) + tt(t + 1) ** 2) / 3)
@table(nt())
def wt(t: Nat) -> Real:
    return 2 / sqrt(pi) * (tt(t + 1) - tt(t))
@table(2, nt(), 88)
def ga(p: Nat, t: Nat, k: Nat) -> Real:
    return al(t) * gb(p, t, k) / (al(t) + gb(p, t, k))
@table(2, nt(), 88)
def gw(p: Nat, t: Nat, k: Nat) -> Real:
    return gs(p, t, k) * gv(al(t) + gb(p, t, k)) / gv(al(t) + al(t))
def selfE(p: Nat, t: Nat) -> Real:
    return sum(gs(p, t, k) * gs(p, t, l) * ov(gb(p, t, k), gb(p, t, l), (gc(p, t, k) - gc(p, t, l)) ** 2) for k in range(ng(p, t)) for l in range(ng(p, t))) / gv(al(t) + al(t))
assert tt(0) == 0 and all(0 <= tt(t) and tt(t) < tt(t + 1) and all(0 < gb(p, t, k) for p in range(2) for k in range(ng(p, t))) for t in range(nt()))
assert rr(0) == 0 and all(rr(i) < rr(i + 1) for i in range(nr())) and all(zz(j) < zz(j + 1) for j in range(nz())) and 0 < na()
def ch(p: Nat, n: Nat) -> Real:
    return nucq(n) + lam(p) * dl(n, 1)
assert 1000 <= rr(nr()) and zz(0) <= -1006 and 1006 <= zz(nz()) and all(sum(max(ch(p, n), 0) / 1000 for n in range(4)) <= mu(p) for p in range(2))

# Affine minorants on cells
@table(nr())
def sm(i: Nat) -> Real:
    return (rr(i) ** 2 + rr(i + 1) ** 2) / 2
@table(nr())
def ms(i: Nat) -> Real:
    return (rr(i + 1) ** 2 - rr(i) ** 2) / 2
@table(nz())
def zm(j: Nat) -> Real:
    return (zz(j) + zz(j + 1)) / 2
@table(nz())
def hz(j: Nat) -> Real:
    return zz(j + 1) - zz(j)
def q0(i: Nat, j: Nat, c: Real) -> Real:
    return sm(i) + (zm(j) - c) ** 2
def aff(j: Nat, c: Real, a: Real, b: Real, e: Nat) -> Real:
    return a + min(b, 0) * (hz(j) / 2) ** 2 if e == 0 else (b if e == 1 else (2 * b * (zm(j) - c) if e == 2 else 0))
def rem(d: Real) -> Real:
    return exp(d) - 1 - d
def gaff(i: Nat, j: Nat, w: Real, a: Real, c: Real, e: Nat) -> Real:
    f = w * exp(-a * q0(i, j, c))
    return aff(j, c, f + min(f, 0) * rem(a * (ms(i) + abs(zm(j) - c) * hz(j) + (hz(j) / 2) ** 2)), -a * f, e)
def chord(i: Nat, j: Nat, w: Real, c: Real, x: Real, y: Real, e: Nat) -> Real:
    return aff(j, c, -w * (x ** 2 + x * y + y ** 2 - q0(i, j, c)) / (x * y * (x + y)), w / (x * y * (x + y)), e)
def caff(i: Nat, j: Nat, w: Real, c: Real, e: Nat) -> Real:
    x = rr(i) ** 2 + max(abs(zm(j) - c) - hz(j) / 2, 0) ** 2
    y = rr(i + 1) ** 2 + (abs(zm(j) - c) + hz(j) / 2) ** 2
    d = sqrt(q0(i, j, c))
    return aff(j, c, -w / d, w / (2 * d ** 3), e) if w < 0 else (w * dl(e, 3) if x < 0.000001 else chord(i, j, w, c, sqrt(x), sqrt(y), e))
@table(2, nr(), nt(), 88)
def Er(p: Nat, i: Nat, t: Nat, k: Nat) -> Real:
    return exp(-ga(p, t, k) * sm(i))
@table(2, nr(), nt(), 88)
def Fr(p: Nat, i: Nat, t: Nat, k: Nat) -> Real:
    return Er(p, i, t, k) * exp(ga(p, t, k) * ms(i)) * min(gw(p, t, k), 0)
@table(2, nr(), nt(), 88)
def Gr(p: Nat, i: Nat, t: Nat, k: Nat) -> Real:
    return Er(p, i, t, k) * ga(p, t, k) * ms(i) * min(gw(p, t, k), 0)
@table(2, nr(), nt(), 88)
def Hr(p: Nat, i: Nat, t: Nat, k: Nat) -> Real:
    return -Er(p, i, t, k) * ga(p, t, k) * gw(p, t, k)
@table(2, nz(), nt(), 88)
def Ez(p: Nat, j: Nat, t: Nat, k: Nat) -> Real:
    return exp(-ga(p, t, k) * (zm(j) - gc(p, t, k)) ** 2)
@table(2, nz(), nt(), 88)
def Fz(p: Nat, j: Nat, t: Nat, k: Nat) -> Real:
    return Ez(p, j, t, k) * exp(ga(p, t, k) * (abs(zm(j) - gc(p, t, k)) * hz(j) + (hz(j) / 2) ** 2))
@table(2, nz(), nt(), 88)
def Gz(p: Nat, j: Nat, t: Nat, k: Nat) -> Real:
    return Ez(p, j, t, k) * (gw(p, t, k) - min(gw(p, t, k), 0) * (1 + ga(p, t, k) * (abs(zm(j) - gc(p, t, k)) * hz(j) + (hz(j) / 2) ** 2)) + min(-ga(p, t, k) * gw(p, t, k), 0) * (hz(j) / 2) ** 2)
def fast(p: Nat, i: Nat, j: Nat, t: Nat, k: Nat, e: Nat) -> Real:
    return Er(p, i, t, k) * Gz(p, j, t, k) + Fr(p, i, t, k) * Fz(p, j, t, k) - Gr(p, i, t, k) * Ez(p, j, t, k) if e == 0 else (Hr(p, i, t, k) * Ez(p, j, t, k) if e == 1 else (2 * Hr(p, i, t, k) * Ez(p, j, t, k) * (zm(j) - gc(p, t, k)) if e == 2 else 0))
@table(2, nr(), nz(), nt())
def chi(p: Nat, i: Nat, j: Nat, t: Nat) -> Real:
    return max(0, min(1, sum(gw(p, t, k) * Er(p, i, t, k) * Ez(p, j, t, k) for k in range(ng(p, t)))))
@table(2, nr(), nz(), 4)
def vv(p: Nat, i: Nat, j: Nat, e: Nat) -> Real:
    return mu(p) * dl(e, 0) + sum(caff(i, j, ch(p, n), nucz(n), e) for n in range(4)) + sum(wt(t) * chi(p, i, j, t) * (sum(fast(p, i, j, t, k, e) for k in range(ng(p, t))) + (-chi(p, i, j, t) / 2) * dl(e, 0)) for t in range(nt()))

# Finite volume coefficients
om = 2 * pi / na()
def tau(i: Nat, j: Nat) -> Real:
    return 20 / (1 + 100000 * q0(i, j, -1.921)) + 0.25 + 0.75 / (1 + 0.1 * sqrt(q0(i, j, 0))) + sum(max(nucq(n) - 1, 2.5) / (1 + 4 * q0(i, j, nucz(n))) for n in range(4)) * 0.7
def Cr(a: Real, b: Real) -> Real:
    return b ** 2 if a == 0 else (b - a) ** 2 / 8 * b / a
def Sr(a: Real, b: Real) -> Real:
    return 3 / b if a == 0 else 1 / a
def KL(a: Real, b: Real) -> Real:
    return 0 if a == 0 else 2 / ((b - a) ** 2 + (b - a) ** 3 / (3 * a))
def KR(a: Real, b: Real) -> Real:
    return 2 / ((b - a) ** 2 - (b - a) ** 3 / (3 * b))
def br(p: Nat, i: Nat, j: Nat) -> Real:
    return abs(vv(p, i, j, 1)) * ((rr(i + 1) - rr(i)) ** 2 * rr(i + 1) / 4)
def bz(p: Nat, i: Nat, j: Nat) -> Real:
    return abs(vv(p, i, j, 2)) * (hz(j) ** 2 / 8)
@table(2, nr(), nz())
def cc(p: Nat, i: Nat, j: Nat) -> Real:
    return vv(p, i, j, 0) - (br(p, i, j) + bz(p, i, j)) * tau(i, j) - abs(vv(p, i, j, 3)) * Sr(rr(i), rr(i + 1))
def pr(p: Nat, i: Nat, j: Nat) -> Real:
    return 1 / 2 - br(p, i, j) / tau(i, j) - abs(vv(p, i, j, 3)) * rr(i + 1) + min(cc(p, i, j), 0) * Cr(rr(i), rr(i + 1))
def pz(p: Nat, i: Nat, j: Nat) -> Real:
    return 1 / 2 - bz(p, i, j) / tau(i, j) + min(cc(p, i, j), 0) * (hz(j) ** 2 / 8)
def pa(p: Nat, i: Nat, j: Nat) -> Real:
    return 1 / (2 * rr(i + 1) ** 2) + min(cc(p, i, j), 0) * (om ** 2 / 8)
assert all(0 < qz(p, j) and all(0 < tau(i, j) and 0 < pr(p, i, j) and qz(p, j) <= pz(p, i, j) and 0 < pa(p, i, j) for i in range(nr())) for p in range(2) for j in range(nz()))
def har(a: Real, b: Real) -> Real:
    return a * b / (a + b)
def kr(p: Nat, j: Nat, i: Nat) -> Real:
    return har(hz(j) * ms(i - 1) * pr(p, i - 1, j) * KR(rr(i - 1), rr(i - 1 + 1)), hz(j) * ms(i) * pr(p, i, j) * KL(rr(i), rr(i + 1))) if 0 < i and i < nr() else 0
def kz(p: Nat, j: Nat) -> Real:
    return har(2 * qz(p, j - 1) / hz(j - 1), 2 * qz(p, j) / hz(j)) if 0 < j else 0
def cls(m: Nat) -> Nat:
    return 0 if m == 0 else (1 if m == 1 or m + 1 == na() else 2)
@table(na(), na())
def hart(m: Nat, l: Nat) -> Real:
    return (cos(om * m * l) + sin(om * m * l)) / sqrt(na())
assert psd(na(), lambda x, y: sum(1 / om ** 2 * ((dl(x, (l + 1) % na()) - dl(x, l)) * (dl(y, (l + 1) % na()) - dl(y, l))) + (-ev(cls(l))) * (hart(l, x) * hart(l, y)) for l in range(na())))

# Slice by slice certificate
def dg(p: Nat, c: Nat, j: Nat, i: Nat) -> Real:
    return hz(j) * ms(i) * (cc(p, i, j) + pa(p, i, j) * ev(c))
def uu(p: Nat, c: Nat, j: Nat, k: Nat, i: Nat) -> Real:
    return bas(p, c, k, i) if k < nd() else sum(phc(p, c, j, k - nd(), l) * bas(p, c, l, i) for l in range(nd()))
def RR(p: Nat, c: Nat, j: Nat, k: Nat, l: Nat) -> Real:
    return ric(p, c, j, k * (k + 1) // 2 + l if l < k else l * (l + 1) // 2 + k)
@table(2, 3, nz(), nk(), nr() + nk())
def U(p: Nat, c: Nat, j: Nat, k: Nat, x: Nat) -> Real:
    return (uu(p, c, j, k, x) if x < nr() else 0) + (real(0) if k < nd() else real(1)) * dl(x, nr() + k)
def D(p: Nat, c: Nat, j: Nat, k: Nat, x: Nat) -> Real:
    return (kz(p, j) if k < nd() else 0) * (U(p, c, j, k, x) - dl(x, nr() + k))
@table(2, 3, nz(), nk(), nr() + nk())
def W(p: Nat, c: Nat, j: Nat, k: Nat, x: Nat) -> Real:
    return D(p, c, j, k, x) + sum(RR(p, c, j + 1, k, l) * U(p, c, j, l, x) for l in range(nk()))
assert all(all(psd(nr() + nk(), lambda x, y: sum(U(p, c, j, k, x) * W(p, c, j, k, y) for k in range(nk())) + ((((dg(p, c, j, x) + kr(p, j, x) + kr(p, j, x + 1) if y == x else 0) - (kr(p, j, x) if y + 1 == x else 0) - (kr(p, j, y) if x + 1 == y else 0)) if y < nr() else 0) if x < nr() else -(D(p, c, j, x - nr(), y) + (0 if y < nr() else RR(p, c, j, x - nr(), y - nr()))))) for j in range(nz())) and psd(nk(), lambda k, l: (real(0) if k < nd() else real(1)) * dl(l, k) - RR(p, c, nz(), k, l)) and psd(nr(), lambda x, y: ms(x) * dl(y, x) - sum((real(1) if k < nd() else real(0)) * (bas(p, c, k, x) * bas(p, c, k, y)) for k in range(nk()))) for p in range(2) for c in range(3))
@table(2, 3, nk())
def nrm(p: Nat, c: Nat, k: Nat) -> Real:
    return sum(((real(0) if k < nd() else real(1)) * uu(p, c, j, k, i)) ** 2 / (hz(j) * ms(i)) for j in range(nz()) for i in range(nr()))
def low(p: Nat) -> Real:
    return -17 * mu(p) - sum(wt(t) * selfE(p, t) / 2 for t in range(nt())) - 2 * sum(nrm(p, cls(m), k) for m in range(na()) for k in range(nk()))

# Slater determinant
assert all(0 < ex(i) for i in range(nb()))
@table(nb(), nb())
def dd(i: Nat, j: Nat) -> Real:
    return sum((ce(i, k) - ce(j, k)) ** 2 for k in range(3))
@table(nb(), nb())
def SS(i: Nat, j: Nat) -> Real:
    return ov(ex(i), ex(j), dd(i, j))
@table(nb(), nb(), 3)
def pc(i: Nat, j: Nat, k: Nat) -> Real:
    return (ex(i) * ce(i, k) + ex(j) * ce(j, k)) / (ex(i) + ex(j))
# Gram-Schmidt, without normalisation
@table(9, nb())
def c1(a: Nat, i: Nat) -> Real:
    return c0(a, i) - sum(sum(c0(a, k) * c1(b, l) * SS(k, l) for k in range(nb()) for l in range(nb())) / sum(c1(b, k) * c1(b, l) * SS(k, l) for k in range(nb()) for l in range(nb())) * c1(b, i) for b in range(a))
@table(9)
def n1(a: Nat) -> Real:
    return sum(c1(a, k) * c1(a, l) * SS(k, l) for k in range(nb()) for l in range(nb()))
assert all(0 < n1(a) for a in range(9))
@table(9, nb())
def c2(a: Nat, i: Nat) -> Real:
    return c1(a, i) / sqrt(n1(a))
def TT(i: Nat, j: Nat) -> Real:
    m = ex(i) * ex(j) / (ex(i) + ex(j))
    return 2 * m * (3 - 2 * m * dd(i, j)) * SS(i, j)
@table(4, nb(), nb())
def VN(n: Nat, i: Nat, j: Nat) -> Real:
    return SS(i, j) * cou(ex(i) + ex(j), pc(i, j, 0) ** 2 + pc(i, j, 1) ** 2 + (pc(i, j, 2) - nucz(n)) ** 2)
@table(nb(), nb(), nb(), nb())
def er0(i: Nat, j: Nat, k: Nat, l: Nat) -> Real:
    return SS(i, j) * SS(k, l) * cou((ex(i) + ex(j)) * (ex(k) + ex(l)) / ((ex(i) + ex(j)) + (ex(k) + ex(l))), sum((pc(i, j, m) - pc(k, l, m)) ** 2 for m in range(3))) if i <= j and k <= l else 0
@table(9, nb(), nb(), nb())
def erh(b: Nat, i: Nat, j: Nat, k: Nat) -> Real:
    return sum(c2(b, l) * er0(min(i, j), max(i, j), min(k, l), max(k, l)) for l in range(nb()))
@table(9, 9, nb(), nb())
def er1(a: Nat, b: Nat, i: Nat, j: Nat) -> Real:
    return sum(c2(a, k) * erh(b, i, j, k) for k in range(nb()))
def er2(a: Nat, b: Nat, c: Nat, d: Nat) -> Real:
    return sum(c2(a, i) * c2(b, j) * er1(c, d, i, j) for i in range(nb()) for j in range(nb()))
def e1(a: Nat) -> Real:
    return sum(c2(a, i) * c2(a, j) * TT(i, j) for i in range(nb()) for j in range(nb())) / 2 - sum(nucq(n) * sum(c2(a, i) * c2(a, j) * VN(n, i, j) for i in range(nb()) for j in range(nb())) for n in range(4))
upp = sum(e1(a % 9) + sum(er2(a % 9, a % 9, b % 9, b % 9) - (er2(a % 9, b % 9, b % 9, a % 9) if a // 9 == b // 9 else 0) for b in range(a)) for a in range(17))
assert lam(0) < 0 and 0 < lam(1) and 3.08174 < show((show(upp) - show(low(0))) / lam(0)) and show((upp - show(low(1))) / lam(1)) < 13.66965
```

The certificate's arrays, by value or by size: nb = 97; ex: 97; ce: 97 × 3; c0: 9 × 97; nr = 164; nz = 1300; na = 256; nd = 20; nk = 28; nt = 48; rr: 165; zz: 1301; tt: 49; lam = [-11.0, 3.2]; ev = [-1e-13, 0.9999498006040358, 3.999196870047091]; mu = [0.020000000008167262, 1.5427895617493963]; ng: 2 × 48; gb: 2 × 48 × 88; gc: 2 × 48 × 88; gs: 2 × 48 × 88; qz: 2 × 1300; bas: 2 × 3 × 28 × 164; phc: 2 × 3 × 1300 × 8 × 20; ric: 2 × 3 × 1301 × 406.

The calls to `show` printed:

```text
[-96.01178219595054901221539 +/- 4.71e-24]
[-129.9111194521393850166706 +/- 2.13e-18]
[3.081757932380803273132290 +/- 1.93e-19]
[-173.6539498223667019895546 +/- 8.09e-24]
[13.66963449069603579520911 +/- 6.64e-19]
```

## Proof

Comments that start with `-->` or `/->` are Lean's own output: what is new in the first goal and its hypotheses before the next tactic, apart from very long entries. In them, … is a subterm that hasn't changed since that goal or hypothesis was last shown.

```lean
open MeasureTheory Finset Numerics
noncomputable section
def HI {X} [MeasureSpace X] (f : X → ℝ) (v : ℝ) : Prop := Integrable f ∧ ∫ x, f x = v
section
variable {X Y : Type} [MeasureSpace X] [MeasureSpace Y] {f g : X → ℝ} {v w : ℝ}
lemma HI.cg (h : HI f v) (a : ∀ x, g x = f x) (b : w = v) : HI g w := by rwa [funext a, b]
lemma HI.add (h : HI f v) (k : HI g w) : HI (fun x => f x + g x) (v+w) := ⟨h.1.add k.1, by rw [integral_add h.1 k.1, h.2, k.2]⟩
lemma HI.sub (h : HI f v) (k : HI g w) : HI (fun x => f x - g x) (v-w) := ⟨h.1.sub k.1, by rw [integral_sub h.1 k.1, h.2, k.2]⟩
lemma HI.mul (h : HI f v) (c : ℝ) : HI (fun x => c * f x) (c*v) := ⟨h.1.const_mul c, by rw [integral_const_mul, h.2]⟩
lemma HI.div (h : HI f v) (c : ℝ) : HI (fun x => f x / c) (v/c) := ⟨h.1.div_const c, by rw [integral_div, h.2]⟩
lemma HI.sum {I : Type} (s : Finset I) {f : I → X → ℝ} {v : I → ℝ} (h : ∀ i ∈ s, HI (f i) (v i)) : HI (fun x => ∑ i ∈ s, f i x) (∑ i ∈ s, v i) := …  -- left out, as it's much like another proof
lemma HI.le (h : HI f v) (k : HI g w) (l : ∀ᵐ x, f x ≤ g x) : v ≤ w := h.2 ▸ k.2 ▸ integral_mono_ae h.1 k.1 l
lemma HI.of (h : Integrable f) : HI f (∫ x, f x) := ⟨h,rfl⟩
lemma HI.comp (h : HI f v) {e : Y → X} (m : MeasurePreserving e) : HI (fun y => f (e y)) v := …  -- left out, as it's much like another proof
lemma HI.pi {n : ℕ} {f : Fin n → Space → ℝ} {v : Fin n → ℝ} (h : ∀ i, HI (f i) (v i)) : HI (fun x : Fin n → Space => ∏ i, f i (x i)) (∏ i, v i) := …  -- left out, as it's much like another proof
lemma HI.bil {I J : Type} (s : Finset I) (t : Finset J) (a : I → ℝ) (b : J → ℝ) {f : I → X → ℝ} {g : J → X → ℝ} {v : I → J → ℝ} {w : X → ℝ} (h : ∀ i ∈ s, ∀ j ∈ t, HI (fun x => f i x * g j x * w x) (v i j)) :
    HI (fun x => (∑ i ∈ s, a i * f i x) * (∑ j ∈ t, b j * g j x) * w x) (∑ i ∈ s, ∑ j ∈ t, a i * b j * v i j) := by
  refine (HI.sum s fun i hi => HI.sum t fun j hj => (h i hi j hj).mul (a i*b j)).cg (fun x => ?_) rfl
  --> x : X  ⊢ … = ∑ i ∈ s, ∑ i_1 ∈ t, a i * b i_1 * (f i x * g i_1 x * w x)
  rw [sum_mul_sum]; simp only [sum_mul]; congr! 2; /-> x✝¹ : I;  a✝¹ : x✝¹ ∈ s;  x✝ : J;  a✝ : x✝ ∈ t  ⊢ a x✝¹ * f x✝¹ x * (b x✝ * g x✝ x) * w x = a x✝¹ * b x✝ * (f x✝¹ x * g x✝ x * w x) -/ ring
lemma HI.bil1 {I J : Type} (s : Finset I) (t : Finset J) (a : I → ℝ) (b : J → ℝ) {f : I → X → ℝ} {g : J → X → ℝ} {v : I → J → ℝ} (h : ∀ i ∈ s, ∀ j ∈ t, HI (fun x => f i x * g j x) (v i j)) :
    HI (fun x => (∑ i ∈ s, a i * f i x) * (∑ j ∈ t, b j * g j x)) (∑ i ∈ s, ∑ j ∈ t, a i * b j * v i j) := by
  simpa using HI.bil s t a b (w := fun _ => 1) (f := f) (g := g) (v := v) (by simpa using h)
end
def G (a : ℝ) (c x : Space) := Real.exp (-a * ‖x-c‖^2)
def PC (a b : ℝ) (c d : Space) : Space := WithLp.toLp 2 fun k => (a*c k+b*d k)/(a+b)
lemma nsq (x y : Space) : ‖x-y‖^2 = (x 0-y 0)^2+(x 1-y 1)^2+(x 2-y 2)^2 := by
  simp [EuclideanSpace.norm_sq_eq, Fin.sum_univ_three]
lemma Gmul {a b : ℝ} (h : 0<a+b) (c d x) : G a c x * G b d x = Real.exp (-(a*b/(a+b))*‖c-d‖^2) * G (a+b) (PC a b c d) x := by
  simp only [G, ← Real.exp_add, nsq, PC]; congr 1; field_simp; ring
lemma gvpos {a} (h : 0<a) : 0<gv a := by unfold gv; positivity
lemma g1 {a : ℝ} (h : 0<a) (c u v w : ℝ) : HI (fun x : ℝ => (u+v*(x-c)+w*(x-c)^2)*Real.exp (-a*(x-c)^2)) ((u+w/(2*a))*√(Real.pi/a)) := …  -- left out, as it's proved elsewhere
lemma g3 {a : ℝ} (h : 0<a) (c : Space) (k : Fin 3) (u v w : ℝ) : HI (fun x : Space => (u+v*(x k-c k)+w*(x k-c k)^2)*G a c x) ((u+w/(2*a))*gv a) := by
  refine ((HI.comp (f := fun x : Fin 3 → ℝ => ∏ i, _) ⟨Integrable.fintype_prod fun i => (g1 h (c i) (if i=k then u else 1) (if i=k then v else 0) (if i=k then w else 0)).1, rfl⟩ (PiLp.volume_preserving_ofLp (Fin 3)))).cg (fun x => ?_) ?_
  --> x : WithLp 2 (Fin 3 → ℝ)
  --> ⊢ … = ∏ i, ((if i = k then u else 1) + (if i = k then v else 0) * (x.ofLp i - c.ofLp i) + (if i = k then w else 0) * (x.ofLp i - c.ofLp i) ^ 2) * Real.exp (-a * (x.ofLp i - c.ofLp i) ^ 2)
  · simp only [G, nsq, mul_add, Real.exp_add, Fin.prod_univ_three]; fin_cases k <;> simp <;> ring
  --> ⊢ (u + w / (2 * a)) * gv a = ∫ (x : Fin 3 → ℝ), (fun x => ∏ i, ((if i = k then u else 1) + (if i = k then v else 0) * (x i - c.ofLp i) + (if i = k then w else 0) * (x i - c.ofLp i) ^ 2) * Real.exp (-a * (x i - c.ofLp i) ^ 2)) x
  · rw [integral_fintype_prod_volume_eq_prod (fun i (x : ℝ) => ((if i=k then u else 1)+(if i=k then v else 0)*(x-c i)+(if i=k then w else 0)*(x-c i)^2)*Real.exp (-a*(x-c i)^2))]
    --> ⊢ (u + w / (2 * a)) * gv a = ∏ i, ∫ (x : ℝ), ((if i = k then u else 1) + (if i = k then v else 0) * (x - c.ofLp i) + (if i = k then w else 0) * (x - c.ofLp i) ^ 2) * Real.exp (-a * (x - c.ofLp i) ^ 2)
    simp only [(g1 h _ _ _ _).2, Fin.prod_univ_three, gv]; /-> ⊢ (u + w / (2 * a)) * √(Real.pi / a) ^ 3 = ((if 0 = k then u else 1) + (if 0 = k then w else 0) / (2 * a)) * √(Real.pi / a) * (((if 1 = k then u else 1) + (if 1 = k then w else 0) / (2 * a)) * √(Real.pi / a)) * (((if 2 = k then u else 1) + (if 2 = k then w else 0) / (2 * a)) * √(Real.pi / a)) -/ fin_cases k <;> simp <;> ring
lemma Gint {a} (h : 0<a) (c) : HI (G a c) (gv a) := by simpa using g3 h c 0 1 0 0
lemma Gov {a b : ℝ} (h : 0<a+b) (c d) : HI (fun x => G a c x*G b d x) (ov a b (‖c-d‖^2)) := ((Gint h _).mul _).cg (Gmul h c d) rfl
def ker (a q t : ℝ) := √(a/(a+t^2))^3 * Real.exp (-(a*t^2/(a+t^2))*q)
lemma kerint {a} (h : 0<a) (q) : IntegrableOn (ker a q) (Set.Ioi 0) ∧ ∫ t in Set.Ioi 0, ker a q t = √a*boys 0 (a*q) := …  -- left out, as it's proved elsewhere
lemma invg {d : ℝ} (h : 0<d) : 2/√Real.pi * ∫ t in Set.Ioi (0:ℝ), Real.exp (-d^2*t^2) = 1/d := by
  rw [integral_gaussian_Ioi, Real.sqrt_div Real.pi_pos.le, Real.sqrt_sq h.le]; field_simp
lemma coul {X : Type} [MeasureSpace X] [SFinite (volume : Measure X)] {f d : X → ℝ} (mf : Measurable f) (md : Measurable d) (pf : ∀ x, 0≤f x) (pd : ∀ᵐ x, 0<d x) {a q S} (ha : 0<a)
    (h : ∀ t, HI (fun x => f x*Real.exp (-t^2*d x^2)) (S*ker a q t)) : HI (fun x => f x*(1/d x)) (S*cou a q) := by
  have k t : HI (fun x => f x*Real.exp (-d x^2*t^2)) (S*ker a q t) := (h t).cg (fun x => by ring_nf) rfl
  have I : Integrable (fun p : ℝ × X => f p.2*Real.exp (-d p.2^2*p.1^2)) ((volume.restrict (Set.Ioi 0)).prod volume) := by
    refine (integrable_prod_iff (Measurable.aestronglyMeasurable (by fun_prop))).2 ⟨.of_forall fun t => (k t).1, ?_⟩
    --> ⊢ Integrable (fun x => ∫ (y : X), ‖f (x, y).2 * Real.exp (-d (x, y).2 ^ 2 * (x, y).1 ^ 2)‖) (volume.restrict (Set.Ioi 0))
    simp only [Real.norm_of_nonneg (mul_nonneg (pf _) (Real.exp_nonneg _)), (k _).2]
    --> ⊢ Integrable (fun x => S * ker a q x) (volume.restrict (Set.Ioi 0))
    exact (kerint ha q).1.const_mul S
  have e : (fun x => 2/√Real.pi * ∫ t in Set.Ioi (0:ℝ), f x*Real.exp (-d x^2*t^2)) =ᵐ[volume] fun x => f x*(1/d x) := by
    filter_upwards [pd] with x hx
    --> x : X;  hx : 0 < d x
    --> ⊢ 2 / √Real.pi * ∫ (t : ℝ) in Set.Ioi 0, f x * Real.exp (-d x ^ 2 * t ^ 2) = f x * (1 / d x)
    rw [integral_const_mul, ← invg hx]; /-> ⊢ 2 / √Real.pi * (f x * ∫ (a : ℝ) in Set.Ioi 0, Real.exp (-d x ^ 2 * a ^ 2)) = f x * (2 / √Real.pi * ∫ (t : ℝ) in Set.Ioi 0, Real.exp (-d x ^ 2 * t ^ 2)) -/ ring
  refine ⟨(I.integral_prod_right.const_mul _).congr e, ?_⟩
  --> ⊢ ∫ (x : X), (fun x => f x * (1 / d x)) x = S * cou a q
  rw [← integral_congr_ae e, integral_const_mul, ← integral_integral_swap (f := fun t x => f x*Real.exp (-d x^2*t^2)) I]
  --> ⊢ 2 / √Real.pi * ∫ (x : ℝ) in Set.Ioi 0, ∫ (y : X), f y * Real.exp (-d y ^ 2 * x ^ 2) = S * cou a q
  simp only [(k _).2]; rw [integral_const_mul, (kerint ha q).2, cou]; /-> ⊢ 2 / √Real.pi * (S * (√a * boys 0 (a * q))) = S * (2 / √Real.pi * √a * boys 0 (a * q)) -/ ring
lemma ovk {a} (h : 0<a) (t q) : ov a (t^2) q = gv a*ker a q t := by
  unfold ov gv ker
  --> ⊢ Real.exp (-(a * t ^ 2 / (a + t ^ 2)) * q) * √(Real.pi / (a + t ^ 2)) ^ 3 = √(Real.pi / a) ^ 3 * (√(a / (a + t ^ 2)) ^ 3 * Real.exp (-(a * t ^ 2 / (a + t ^ 2)) * q))
  rw [← mul_assoc, ← mul_pow, ← Real.sqrt_mul (by positivity), div_mul_div_cancel₀ h.ne', mul_comm]
lemma aed (c : Space) : ∀ᵐ x : Space, 0<‖x-c‖ := by
  filter_upwards [Measure.ae_ne volume c] with x h; simpa [sub_eq_zero] using h
lemma Gc {a} (h : 0<a) (c d) : HI (fun x => G a c x*(1/‖x-d‖)) (gv a*cou a (‖c-d‖^2)) :=
  coul (by fun_prop) (by fun_prop) (fun x => Real.exp_nonneg _) (aed d) h fun t => (Gov (a := a) (b := t^2) (by positivity) c d).cg (fun _ => rfl) (ovk h _ _).symm
lemma Gcc {a b} (h : 0<a) (k : 0<b) (c d) : HI (fun x : Space × Space => G a c x.1*G b d x.2*(1/‖x.1-x.2‖)) (gv a*gv b*cou (a*b/(a+b)) (‖c-d‖^2)) := by
  refine coul (by unfold G; fun_prop) (by fun_prop) (fun x => by unfold G; positivity) ?_ (by positivity) fun t => ?_
  --> ⊢ ∀ᵐ (x : Space × Space), 0 < ‖x.1 - x.2‖
  · refine (Measure.ae_prod_iff_ae_ae (measurableSet_lt (by fun_prop) (by fun_prop))).2 (.of_forall fun x => ?_)
    --> x : Space  ⊢ ∀ᵐ (y : Space), 0 < ‖(x, y).1 - (x, y).2‖
    simpa only [norm_sub_rev x] using aed x
  --> t : ℝ
  --> ⊢ HI (fun x => G a c x.1 * G b d x.2 * Real.exp (-t ^ 2 * ‖x.1 - x.2‖ ^ 2)) (gv a * gv b * ker (a * b / (a + b)) (‖c - d‖ ^ 2) t)
  have I : Integrable (fun x : Space × Space => G a c x.1*G b d x.2*Real.exp (-t^2*‖x.1-x.2‖^2)) (volume.prod volume) :=
    ((Gint h c).1.mul_prod (Gint k d).1).mul_bdd (c := 1) (Continuous.aestronglyMeasurable (by fun_prop)) (.of_forall fun x => by simp; /-> x : Space × Space  ⊢ 0 ≤ t ^ 2 * ‖x.1 - x.2‖ ^ 2 -/ positivity)
  refine ⟨I, (integral_prod _ I).trans ?_⟩
  --> ⊢ ∫ (x : Space) (y : Space), G a c (x, y).1 * G b d (x, y).2 * Real.exp (-t ^ 2 * ‖(x, y).1 - (x, y).2‖ ^ 2) = gv a * gv b * …
  have e x : ∫ y, G a c x*G b d y*Real.exp (-t^2*‖x-y‖^2) = gv (b+t^2)*(G a c x*G (b*t^2/(b+t^2)) d x) :=
    (((Gov (a := b) (b := t^2) (by positivity) d x).mul (G a c x)).cg (fun y => by simp only [G, norm_sub_rev x y]; ring) (by simp only [ov, G, norm_sub_rev d x]; ring)).2
  simp only [e]; rw [integral_const_mul, (Gov (by positivity) c d).2, ov, ker, mul_comm (Real.exp _), ← mul_assoc, ← mul_assoc]
  --> ⊢ gv (b + t ^ 2) * gv (a + b * t ^ 2 / (b + t ^ 2)) * Real.exp (-(a * (b * t ^ 2 / (b + t ^ 2)) / (a + b * t ^ 2 / (b + t ^ 2))) * ‖c - d‖ ^ 2) = gv a * gv b * √(a * b / (a + b) / (a * b / (a + b) + t ^ 2)) ^ 3 * Real.exp (-(a * b / (a + b) * t ^ 2 / (a * b / (a + b) + t ^ 2)) * ‖c - d‖ ^ 2)
  congr 1
  --> ⊢ gv (b + t ^ 2) * gv (a + b * t ^ 2 / (b + t ^ 2)) = gv a * gv b * √(a * b / (a + b) / (a * b / (a + b) + t ^ 2)) ^ 3
  · simp only [gv, ← mul_pow]
    --> ⊢ (√(Real.pi / (b + t ^ 2)) * √(Real.pi / (a + b * t ^ 2 / (b + t ^ 2)))) ^ 3 = (√(Real.pi / a) * √(Real.pi / b) * …) ^ 3
    rw [← Real.sqrt_mul (by positivity), ← Real.sqrt_mul (by positivity), ← Real.sqrt_mul (by positivity)]
    --> ⊢ √(Real.pi / (b + t ^ 2) * …) ^ 3 = √(Real.pi / a * (Real.pi / b) * …) ^ 3
    congr 2; field_simp; /-> ⊢ b * a + t ^ 2 * (a + b) = (b + t ^ 2) * a + b * t ^ 2 -/ ring
  --> ⊢ Real.exp (-(a * (b * t ^ 2 / (b + t ^ 2)) / (a + b * t ^ 2 / (b + t ^ 2))) * ‖c - d‖ ^ 2) = Real.exp (-(a * b / (a + b) * t ^ 2 / (a * b / (a + b) + t ^ 2)) * ‖c - d‖ ^ 2)
  · congr 3; field_simp; /-> ⊢ t ^ 2 * (a * b + t ^ 2 * (a + b)) = t ^ 2 * (a * (b + t ^ 2) + b * t ^ 2) -/ ring
def ax (z : ℝ) : Space := !₂[0,0,z]
def cen (i : ℕ) : Space := WithLp.toLp 2 fun k => ce i k
def bf (i) := G (ex i) (cen i)
lemma dde (i j) : dd i j = ‖cen i-cen j‖^2 := by rw [nsq]; /-> ⊢ dd i j = ((cen i).ofLp 0 - (cen j).ofLp 0) ^ 2 + ((cen i).ofLp 1 - (cen j).ofLp 1) ^ 2 + ((cen i).ofLp 2 - (cen j).ofLp 2) ^ 2 -/ simp [dd, cen, sum_range_succ]
def pd (k : Fin 3) (f : Space → ℝ) (x : Space) := fderiv ℝ f x (EuclideanSpace.single k 1)
lemma Gsm (a c) : ContDiff ℝ (⊤:ℕ∞) (G a c) := (contDiff_const.mul ((contDiff_id.sub contDiff_const).norm_sq ℝ)).exp
lemma pdG (k a c x) : pd k (G a c) x = -2*a*(x k-c k)*G a c x := by
  have : HasFDerivAt (G a c) _ x := ((((hasFDerivAt_id x).sub_const c).norm_sq).const_mul (-a)).exp
  rw [pd, this.fderiv]; simp [G, EuclideanSpace.inner_single_right]; ring
def orb (a : ℕ) (x : Space) := ∑ i ∈ range nb, c2 a i*bf i x
lemma orbsm (a) : ContDiff ℝ (⊤:ℕ∞) (orb a) := ContDiff.sum fun i _ => contDiff_const.mul (Gsm _ _)
lemma SSc (i j) : SS i j = SS j i := by simp only [SS, ov, dde, norm_sub_rev (cen i), add_comm (ex i), mul_comm (ex i)]
def BS (u v : ℕ → ℝ) := ∑ i ∈ range nb, ∑ j ∈ range nb, u i*v j*SS i j
lemma BSc (u v) : BS u v = BS v u := by unfold BS; rw [sum_comm]; congr! 2; rw [SSc]; /-> x✝¹ : ℕ;  a✝¹ : x✝¹ ∈ range nb;  x✝ : ℕ;  a✝ : x✝ ∈ range nb  ⊢ u x✝ * v x✝¹ * SS x✝¹ x✝ = v x✝¹ * u x✝ * SS x✝¹ x✝ -/ ring
lemma gsO (h : ∀ a<9, 0<n1 a) (a) : a<9 → ∀ b<a, BS (c1 a) (c1 b) = 0 := by
  induction a using Nat.strong_induction_on with | _ a ih => ?_
  --> ih : ∀ m < a, m < 9 → ∀ b < m, BS (c1 m) (c1 b) = 0
  intro ha b hb
  --> ha : a < 9;  b : ℕ;  hb : b < a
  have e : c1 a = fun i => c0 a i-∑ d ∈ range a, BS (c0 a) (c1 d)/n1 d*c1 d i := by funext i; rw [c1]; /-> i : ℕ  ⊢ c0 a i - ∑ b ∈ range a, ((∑ k ∈ range nb, ∑ l ∈ range nb, c0 a k * c1 b l * SS k l) / ∑ k ∈ range nb, ∑ l ∈ range nb, c1 b k * c1 b l * SS k l) * c1 b i = … -/ rfl
  have l (u v w : ℕ → ℝ) : BS (fun i => u i-∑ d ∈ range a, w d*c1 d i) v = BS u v-∑ d ∈ range a, w d*BS (c1 d) v := by
    simp only [BS, sub_mul, sum_sub_distrib, sum_mul, mul_sum, mul_assoc]
    --> ⊢ ∑ x ∈ range nb, ∑ x_1 ∈ range nb, u x * (v x_1 * SS x x_1) - ∑ x ∈ range nb, ∑ x_1 ∈ range nb, ∑ x_2 ∈ range a, w x_2 * (c1 x_2 x * (v x_1 * SS x x_1)) = ∑ x ∈ range nb, ∑ x_1 ∈ range nb, u x * (v x_1 * SS x x_1) - ∑ x ∈ range a, ∑ x_1 ∈ range nb, ∑ i ∈ range nb, w x * (c1 x x_1 * (v i * SS x_1 i))
    congr 1; symm; rw [sum_comm]; /-> ⊢ ∑ y ∈ range nb, ∑ x ∈ range a, ∑ i ∈ range nb, w x * (c1 x y * (v i * SS y i)) = … -/ exact sum_congr rfl fun _ _ => sum_comm
  rw [e, l, sum_eq_single_of_mem b (mem_range.2 hb)]
  --> ⊢ BS (c0 a) (c1 b) - BS (c0 a) (c1 b) / n1 b * BS (c1 b) (c1 b) = 0
  · exact sub_eq_zero.2 (div_mul_cancel₀ _ (h b (by omega)).ne').symm
  --> ⊢ ∀ b_1 ∈ range a, b_1 ≠ b → BS (c0 a) (c1 b_1) / n1 b_1 * BS (c1 b_1) (c1 b) = 0
  intro d hd n; rw [mem_range] at hd
  --> d : ℕ;  hd : d < a;  n : d ≠ b  ⊢ BS (c0 a) (c1 d) / n1 d * BS (c1 d) (c1 b) = 0
  rcases n.lt_or_gt with n|n
  --> n : d < b
  · rw [BSc (c1 d), ih b hb (by omega) d n, mul_zero]
  --> n : b < d
  · rw [ih d hd (by omega) b n, mul_zero]
section
variable (H : ∀ i ∈ range nb, 0<ex i)
include H
lemma orbS (h : ∀ a<9, 0<n1 a) {a b} (ha : a<9) (hb : b<9) : HI (fun x => orb a x*orb b x) (if a=b then 1 else 0) := by
  refine (HI.bil1 _ _ (c2 a) (c2 b) fun i hi j hj => Gov (add_pos (H i hi) (H j hj)) (cen i) (cen j)).cg (fun _ => rfl) ?_
  --> ⊢ (if a = b then 1 else 0) = ∑ i ∈ range nb, ∑ j ∈ range nb, c2 a i * c2 b j * ov (ex i) (ex j) (‖cen i - cen j‖ ^ 2)
  trans BS (c1 a) (c1 b)/(√(n1 a)*√(n1 b))
  --> ⊢ (if a = b then 1 else 0) = BS (c1 a) (c1 b) / (√(n1 a) * √(n1 b))
  · rcases lt_trichotomy a b with n|rfl|n
    --> n : a < b
    · rw [BSc, gsO h b hb a n]; /-> ⊢ (if a = b then 1 else 0) = 0 / (√(n1 a) * √(n1 b)) -/ simp [n.ne]
    --> hb : a < 9  ⊢ (if a = a then 1 else 0) = BS (c1 a) (c1 a) / (√(n1 a) * √(n1 a))
    · rw [if_pos rfl, Real.mul_self_sqrt (h a ha).le]; /-> ⊢ 1 = BS (c1 a) (c1 a) / n1 a -/ exact (div_self (h a ha).ne').symm
    --> n : b < a
    · rw [gsO h a ha b n]; simp [n.ne']
  --> ⊢ BS (c1 a) (c1 b) / (√(n1 a) * √(n1 b)) = …
  simp only [BS, sum_div, c2, SS, dde]; congr! 2; /-> a✝¹ : x✝¹ ∈ range nb;  a✝ : x✝ ∈ range nb  ⊢ c1 a x✝¹ * c1 b x✝ * ov (ex x✝¹) (ex x✝) (‖cen x✝¹ - cen x✝‖ ^ 2) / (√(n1 a) * √(n1 b)) = c1 a x✝¹ / √(n1 a) * (c1 b x✝ / √(n1 b)) * ov (ex x✝¹) (ex x✝) (‖cen x✝¹ - cen x✝‖ ^ 2) -/ ring
lemma orbT (a) : (∀ k, Integrable fun x => pd k (orb a) x*pd k (orb a) x) ∧ ∑ k, ∫ x, pd k (orb a) x*pd k (orb a) x = ∑ i ∈ range nb, ∑ j ∈ range nb, c2 a i*c2 a j*TT i j := by
  have e k x : pd k (orb a) x = ∑ i ∈ range nb, c2 a i*pd k (bf i) x := by
    have : HasFDerivAt (orb a) _ x := HasFDerivAt.fun_sum fun i _ => (((Gsm (ex i) (cen i)).differentiable (by simp) x).hasFDerivAt.const_mul (c2 a i))
    --> this : HasFDerivAt (orb a) (∑ i ∈ range nb, c2 a i • fderiv ℝ (G (ex i) (cen i)) x) x
    rw [pd, this.fderiv]; /-> ⊢ (∑ i ∈ range nb, c2 a i • fderiv ℝ (G (ex i) (cen i)) x) (EuclideanSpace.single k 1) = … -/ simp [pd, bf]
  have T (k : Fin 3) (i) (hi : i ∈ range nb) (j) (hj : j ∈ range nb) : HI (fun x => pd k (bf i) x*pd k (bf j) x) (4*ex i*ex j*((pc i j k-ce i k)*(pc i j k-ce j k)+1/(2*(ex i+ex j)))*SS i j) := by
    have p := add_pos (H i hi) (H j hj)
    --> p : 0 < ex i + ex j
    refine ((g3 p (PC (ex i) (ex j) (cen i) (cen j)) k ((pc i j k-ce i k)*(pc i j k-ce j k)) (2*pc i j k-ce i k-ce j k) 1).mul (4*ex i*ex j*Real.exp (-(ex i*ex j/(ex i+ex j))*‖cen i-cen j‖^2))).cg (fun x => ?_) (by rw [SS, ov, dde]; /-> ⊢ … * (Real.exp (-(ex i * ex j / (ex i + ex j)) * ‖cen i - cen j‖ ^ 2) * gv (ex i + ex j)) = 4 * ex i * ex j * Real.exp (-(ex i * ex j / (ex i + ex j)) * ‖cen i - cen j‖ ^ 2) * (((pc i j ↑k - ce i ↑k) * (pc i j ↑k - ce j ↑k) + 1 / (2 * (ex i + ex j))) * gv (ex i + ex j)) -/ ring)
    --> x : Space
    --> ⊢ pd k (bf i) x * pd k (bf j) x = 4 * ex i * ex j * Real.exp (-(ex i * ex j / (ex i + ex j)) * ‖cen i - cen j‖ ^ 2) * ((… + (2 * pc i j ↑k - ce i ↑k - ce j ↑k) * (x.ofLp k - (PC (ex i) (ex j) (cen i) (cen j)).ofLp k) + 1 * (x.ofLp k - (PC (ex i) (ex j) (cen i) (cen j)).ofLp k) ^ 2) * G (ex i + ex j) (PC (ex i) (ex j) (cen i) (cen j)) x)
    simp only [bf, pdG, show PC (ex i) (ex j) (cen i) (cen j) k = pc i j k from rfl, show ∀ i, cen i k = ce i k from fun _ => rfl]
    --> ⊢ -2 * ex i * (x.ofLp k - ce i ↑k) * G (ex i) (cen i) x * (-2 * ex j * (x.ofLp k - ce j ↑k) * G (ex j) (cen j) x) = … * ((… + (2 * pc i j ↑k - ce i ↑k - ce j ↑k) * (x.ofLp k - pc i j ↑k) + 1 * (x.ofLp k - pc i j ↑k) ^ 2) * …)
    linear_combination 4*ex i*ex j*(x k-ce i k)*(x k-ce j k)*Gmul p (cen i) (cen j) x
  have K k := HI.bil1 _ _ (c2 a) (c2 a) (T k)
  --> K : ∀ (k : Fin 3), HI (fun x => (∑ i ∈ range nb, c2 a i * pd k (bf i) x) * ∑ j ∈ range nb, c2 a j * pd k (bf j) x) (∑ i ∈ range nb, ∑ j ∈ range nb, c2 a i * c2 a j * (4 * ex i * ex j * ((pc i j ↑k - ce i ↑k) * (pc i j ↑k - ce j ↑k) + 1 / (2 * (ex i + ex j))) * SS i j))
  simp only [e]; refine ⟨fun k => (K k).1, ?_⟩
  --> ⊢ ∑ x, ∫ (x_1 : Space), (∑ i ∈ range nb, c2 a i * pd x (bf i) x_1) * ∑ i ∈ range nb, c2 a i * pd x (bf i) x_1 = …
  simp only [(K _).2, Fin.sum_univ_three, ← sum_add_distrib]
  refine sum_congr rfl fun i hi => sum_congr rfl fun j hj => ?_
  --> i : ℕ;  hi : i ∈ range nb;  j : ℕ;  hj : j ∈ range nb
  --> ⊢ c2 a i * c2 a j * (4 * ex i * ex j * ((pc i j ↑0 - ce i ↑0) * (pc i j ↑0 - ce j ↑0) + 1 / (2 * (ex i + ex j))) * SS i j) + c2 a i * c2 a j * (4 * ex i * ex j * ((pc i j ↑1 - ce i ↑1) * (pc i j ↑1 - ce j ↑1) + 1 / (2 * (ex i + ex j))) * SS i j) + c2 a i * c2 a j * (4 * ex i * ex j * ((pc i j ↑2 - ce i ↑2) * (pc i j ↑2 - ce j ↑2) + 1 / (2 * (ex i + ex j))) * SS i j) = c2 a i * c2 a j * TT i j
  have p := add_pos (H i hi) (H j hj)
  --> p : 0 < ex i + ex j
  simp [TT, pc, dd, sum_range_succ]; field_simp; ring
lemma orbV (a b n) : HI (fun x => orb a x*orb b x*(1/‖x-ax (nucz n)‖)) (∑ i ∈ range nb, ∑ j ∈ range nb, c2 a i*c2 b j*VN n i j) := by
  refine HI.bil _ _ _ _ fun i hi j hj => ?_
  --> i : ℕ;  hi : i ∈ range nb;  j : ℕ;  hj : j ∈ range nb
  --> ⊢ HI (fun x => bf i x * bf j x * (1 / ‖x - ax (nucz n)‖)) (VN n i j)
  have p := add_pos (H i hi) (H j hj)
  --> p : 0 < ex i + ex j
  refine ((Gc p _ (ax (nucz n))).mul _).cg (fun x => by rw [bf, bf, Gmul p, mul_assoc]) ?_
  --> ⊢ VN n i j = Real.exp (-(ex i * ex j / (ex i + ex j)) * ‖cen i - cen j‖ ^ 2) * (gv (ex i + ex j) * cou (ex i + ex j) (‖PC (ex i) (ex j) (cen i) (cen j) - ax (nucz n)‖ ^ 2))
  rw [VN, SS, ov, dde, mul_assoc, nsq (PC _ _ _ _)]; simp [PC, pc, ax, cen]
lemma orbE (a b c d) : HI (fun x : Space × Space => orb a x.1*orb b x.1*(orb c x.2*orb d x.2*(1/‖x.1-x.2‖))) (er2 a b c d) := by
  have E (i j k l) (p : 0<ex i+ex j) (q : 0<ex k+ex l) (h : i≤j ∧ k≤l) : HI (fun x : Space × Space => bf i x.1*bf j x.1*(bf k x.2*bf l x.2)*(1/‖x.1-x.2‖)) (er0 i j k l) := by
    refine ((Gcc p q (PC (ex i) (ex j) (cen i) (cen j)) (PC (ex k) (ex l) (cen k) (cen l))).mul (Real.exp (-(ex i*ex j/(ex i+ex j))*‖cen i-cen j‖^2)*Real.exp (-(ex k*ex l/(ex k+ex l))*‖cen k-cen l‖^2))).cg (fun x => by unfold bf; rw [Gmul p, Gmul q]; ring) ?_
    --> ⊢ er0 i j k l = Real.exp (-(ex i * ex j / (ex i + ex j)) * ‖cen i - cen j‖ ^ 2) * Real.exp (-(ex k * ex l / (ex k + ex l)) * ‖cen k - cen l‖ ^ 2) * (gv (ex i + ex j) * gv (ex k + ex l) * cou ((ex i + ex j) * (ex k + ex l) / (ex i + ex j + (ex k + ex l))) (‖PC (ex i) (ex j) (cen i) (cen j) - PC (ex k) (ex l) (cen k) (cen l)‖ ^ 2))
    rw [er0, if_pos h, show ‖PC (ex i) (ex j) (cen i) (cen j)-PC (ex k) (ex l) (cen k) (cen l)‖^2 = ∑ m ∈ range 3, (pc i j m-pc k l m)^2 by rw [nsq]; /-> ⊢ ((PC (ex i) (ex j) (cen i) (cen j)).ofLp 0 - (PC (ex k) (ex l) (cen k) (cen l)).ofLp 0) ^ 2 + ((PC (ex i) (ex j) (cen i) (cen j)).ofLp 1 - (PC (ex k) (ex l) (cen k) (cen l)).ofLp 1) ^ 2 + ((PC (ex i) (ex j) (cen i) (cen j)).ofLp 2 - (PC (ex k) (ex l) (cen k) (cen l)).ofLp 2) ^ 2 = … -/ simp [PC, pc, cen, sum_range_succ]]
    --> ⊢ SS i j * SS k l * cou … (∑ m ∈ range 3, (pc i j m - pc k l m) ^ 2) = Real.exp (-(ex i * ex j / (ex i + ex j)) * ‖cen i - cen j‖ ^ 2) * Real.exp (-(ex k * ex l / (ex k + ex l)) * ‖cen k - cen l‖ ^ 2) * (gv (ex i + ex j) * gv (ex k + ex l) * cou ((ex i + ex j) * (ex k + ex l) / (ex i + ex j + (ex k + ex l))) (∑ m ∈ range 3, (pc i j m - pc k l m) ^ 2))
    simp only [SS, ov, dde]; /-> ⊢ … * gv (ex i + ex j) * (… * gv (ex k + ex l)) * … = Real.exp (-(ex i * ex j / (ex i + ex j)) * ‖cen i - cen j‖ ^ 2) * Real.exp (-(ex k * ex l / (ex k + ex l)) * ‖cen k - cen l‖ ^ 2) * (gv (ex i + ex j) * gv (ex k + ex l) * cou ((ex i + ex j) * (ex k + ex l) / (ex i + ex j + (ex k + ex l))) (∑ m ∈ range 3, (pc i j m - pc k l m) ^ 2)) -/ ring
  have m (i j x) : bf (min i j) x*bf (max i j) x = bf i x*bf j x := by rcases le_total i j with h|h <;> simp [h, mul_comm]
  have P {i j} (hi : i ∈ range nb) (hj : j ∈ range nb) : 0<ex (min i j)+ex (max i j) := add_pos (H _ (by grind)) (H _ (by grind))
  refine HI.bil _ _ (c2 a) (c2 b) fun i hi j hj => ?_
  --> i : ℕ;  hi : i ∈ range nb;  j : ℕ;  hj : j ∈ range nb
  --> ⊢ HI (fun x => bf i x.1 * bf j x.1 * (orb c x.2 * orb d x.2 * (1 / ‖x.1 - x.2‖))) (er1 c d i j)
  refine (HI.bil (range nb) (range nb) (c2 c) (c2 d) (f := fun k (x : Space × Space) => bf k x.2) (g := fun k x => bf k x.2) (w := fun x => bf i x.1*bf j x.1*(1/‖x.1-x.2‖)) fun k hk l hl =>
    (E _ _ _ _ (P hi hj) (P hk hl) ⟨min_le_max, min_le_max⟩).cg (fun x => by rw [m, m]; ring) rfl).cg (fun x => by unfold orb; ring) (by simp only [er1,erh,mul_sum,mul_assoc])
end
abbrev Cf := Fin 17 → Space
abbrev Pm := Equiv.Perm (Fin 17)
def Mol := molecule 17 9 nuclei
def PD (i : Fin 17) (k : Fin 3) (f : Cf → ℝ) (x : Cf) := fderiv ℝ f x (Pi.single i (EuclideanSpace.single k 1))
lemma poteq (x : Cf) : Mol.potential x = ∑ i, (∑ j ∈ Iio i, 1/‖x i-x j‖ - ∑ n ∈ range 4, nucq n*(1/‖x i-ax (nucz n)‖)) + nuclearRepulsion nuclei := by
  simp only [Mol, molecule, coulomb]; congr! 3
  --> x✝ : Fin 17;  a✝ : x✝ ∈ univ
  --> ⊢ (List.map (fun n => n.1 / ‖x x✝ - n.2‖) nuclei).sum = ∑ n ∈ range 4, nucq n * (1 / ‖x x✝ - ax (nucz n)‖)
  simp [nuclei, sum_range_succ, nucq, nucz, ax]; /-> ⊢ 3 / ‖x x✝ - !₂[0, 0, -5.657]‖ + (‖x x✝ - !₂[0, 0, -1.921]‖⁻¹ + (6 / ‖x x✝ - !₂[0, 0, 2.648]‖ + 7 / ‖x x✝ - !₂[0, 0, 0.43]‖)) = 3 * ‖x x✝ - !₂[0, 0, -5.657]‖⁻¹ + ‖x x✝ - !₂[0, 0, -1.921]‖⁻¹ + 6 * ‖x x✝ - !₂[0, 0, 2.648]‖⁻¹ + 7 * ‖x x✝ - !₂[0, 0, 0.43]‖⁻¹ -/ ring
lemma eneq {f : Cf → ℝ} {t : Fin 17 → Fin 3 → ℝ} {v} (h : ∀ i k, HI (fun x => PD i k f x^2) (t i k)) (g : HI (fun x => Mol.potential x*f x^2) v) : Mol.energy f = ∑ i, ∑ k, t i k/2+v :=
  (((HI.sum univ fun i _ => HI.sum univ fun k _ => (h i k).div 2).add g).cg (fun x => by simp [kinetic, Mol, molecule, PD]) rfl).2
lemma homog {E} (hE : ∀ f, Mol.IsState f → E ≤ Mol.energy f) {f : Cf → ℝ} (s : ContDiff ℝ (⊤:ℕ∞) f) (c : HasCompactSupport f) (p : Pauli 9 f) (n : 0<∫ x, f x^2) : E*∫ x, f x^2 ≤ Mol.energy f := by
  obtain ⟨a, ha⟩ : ∃ a : ℝ, a^2 = (∫ x, f x^2)⁻¹ := ⟨_, Real.sq_sqrt (by positivity)⟩
  have := hE (fun x => a*f x) ⟨contDiff_const.mul s, c.mul_left, fun i j h k x => by simp [p i j h k x], by simp only [mul_pow, integral_const_mul, ha]; /-> ⊢ (∫ (x : Cf), f x ^ 2)⁻¹ * ∫ (a : Fin 17 → Space), f a ^ 2 = 1 -/ exact inv_mul_cancel₀ n.ne'⟩
  --> this : E ≤ Mol.energy fun x => a * f x
  rw [← le_div_iff₀ n, div_eq_inv_mul, ← ha]; refine this.trans_eq ?_
  --> ⊢ (Mol.energy fun x => a * f x) = a ^ 2 * Mol.energy f
  unfold Particles.energy; rw [← integral_const_mul]; congr 1; funext x
  --> x : Fin 17 → Space
  --> ⊢ kinetic Mol.mass (fun x => a * f x) x + Mol.potential x * (fun x => a * f x) x ^ 2 = a ^ 2 * (kinetic Mol.mass f x + Mol.potential x * f x ^ 2)
  simp only [kinetic, fderiv_const_mul (s.differentiable (by simp) x), ContinuousLinearMap.smul_apply, smul_eq_mul, mul_pow, mul_div_assoc, ← mul_sum]; /-> ⊢ a ^ 2 * ∑ i, ∑ i_1, (fderiv ℝ f x) (Pi.single i (EuclideanSpace.single i_1 1)) ^ 2 / (2 * Mol.mass i) + Mol.potential x * (a ^ 2 * f x ^ 2) = a ^ 2 * (∑ i, ∑ k, (fderiv ℝ f x) (Pi.single i (EuclideanSpace.single k 1)) ^ 2 / (2 * Mol.mass i) + Mol.potential x * f x ^ 2) -/ ring
lemma sqint {X : Type} [MeasureSpace X] [TopologicalSpace X] [OpensMeasurableSpace X] [IsFiniteMeasureOnCompacts (volume : Measure X)] {f : X → ℝ} (h : Continuous f) (c : HasCompactSupport f) : Integrable fun x => f x^2 := (h.memLp_of_hasCompactSupport c).integrable_sq
lemma PDc {f : Cf → ℝ} (s : ContDiff ℝ (⊤:ℕ∞) f) (i k) : Continuous (PD i k f) := (s.continuous_fderiv (by simp)).clm_apply continuous_const
lemma cutoff {E} (hE : ∀ f, Mol.IsState f → E ≤ Mol.energy f) {f : Cf → ℝ} (s : ContDiff ℝ (⊤:ℕ∞) f) (p : Pauli 9 f) {t : Fin 17 → Fin 3 → ℝ} {v n} (h : ∀ i k, HI (fun x => PD i k f x^2) (t i k)) (g : HI (fun x => Mol.potential x*f x^2) v) (hn : HI (fun x => f x^2) n) (pn : 0<n) : E*n ≤ ∑ i, ∑ k, t i k/2+v := by
  obtain ⟨b, bs, bc, b0, b1, bp⟩ : ∃ b : Cf → ℝ, ContDiff ℝ (⊤:ℕ∞) b ∧ HasCompactSupport b ∧ b 0=1 ∧ (∀ x, b x^2≤1) ∧ ∀ (x : Cf) (σ : Pm), b (x ∘ σ) = b x := by
    let B : ContDiffBump (0:Space) := ⟨1,2,one_pos,one_lt_two⟩
    refine ⟨fun x => ∏ i, B (x i), contDiff_prod fun i _ => B.contDiff.comp (by fun_prop), ?_, ?_, fun x => pow_le_one₀ (prod_nonneg fun _ _ => B.nonneg) (prod_le_one (fun _ _ => B.nonneg) fun _ _ => B.le_one), fun x σ => Equiv.prod_comp σ fun i => B (x i)⟩
    --> ⊢ HasCompactSupport fun x => ∏ i, ↑B (x i)
    · refine .intro (isCompact_univ_pi fun _ => B.hasCompactSupport) fun x hx => ?_
      --> x : Cf;  hx : x ∉ Set.univ.pi fun x => tsupport ↑B  ⊢ ∏ i, ↑B (x i) = 0
      obtain ⟨i, hi⟩ := not_forall.1 (mt Set.mem_univ_pi.2 hx)
      --> i : Fin 17;  hi : x i ∉ tsupport ↑B
      exact prod_eq_zero (mem_univ i) (image_eq_zero_of_notMem_tsupport hi)
    --> ⊢ (fun x => ∏ i, ↑B (x i)) 0 = 1
    · exact prod_eq_one fun _ _ => B.one_of_mem_closedBall (by simp [B])
  have cb := bs.continuous
  --> cb : Continuous b
  have cf := s.continuous
  --> cf : Continuous f
  let F (e : ℝ) (x : Cf) := b (e • x)*f x
  have Fs e : ContDiff ℝ (⊤:ℕ∞) (F e) := (bs.comp (by fun_prop)).mul s
  have bd (e : ℝ) (x : Cf) (y : ℝ) : ‖y*b (e • x)^2‖ ≤ ‖y‖ := by rw [norm_mul]; /-> ⊢ ‖y‖ * ‖b (e • x) ^ 2‖ ≤ ‖y‖ -/ exact mul_le_of_le_one_right (norm_nonneg _) (by rw [Real.norm_of_nonneg (sq_nonneg _)]; /-> ⊢ b (e • x) ^ 2 ≤ 1 -/ exact b1 _)
  have L {w : Cf → ℝ} {v} (h : HI w v) : Filter.Tendsto (fun e : ℝ => ∫ x, w x*b (e • x)^2) (nhds 0) (nhds v) := by
    rw [← h.2]
    --> ⊢ Filter.Tendsto (fun e => ∫ (x : Cf), w x * b (e • x) ^ 2) (nhds 0) (nhds (∫ (x : Cf), w x))
    exact tendsto_integral_filter_of_dominated_convergence _ (.of_forall fun e => h.1.1.mul (Continuous.aestronglyMeasurable (by fun_prop))) (.of_forall fun e => .of_forall fun x => bd e x _) h.1.norm (.of_forall fun x => Continuous.tendsto' (by fun_prop) _ _ (by simp [b0]))
  have K i k : Filter.Tendsto (fun e : ℝ => ∫ x, PD i k (F e) x^2) (nhds 0) (nhds (t i k)) := by
    have d e x : PD i k (F e) x = b (e • x)*PD i k f x+f x*(e*PD i k b (e • x)) := by
      have : HasFDerivAt (F e) _ x := ((bs.differentiable (by simp) _).hasFDerivAt.comp x ((hasFDerivAt_id x).const_smul e)).mul (s.differentiable (by simp) x).hasFDerivAt
      --> this : HasFDerivAt (F e) ((b ∘ (e • id)) x • fderiv ℝ f x + f x • fderiv ℝ b ((e • id) x) ∘SL (e • ContinuousLinearMap.id ℝ Cf)) x
      rw [PD, this.fderiv]; /-> ⊢ ((b ∘ (e • id)) x • fderiv ℝ f x + f x • fderiv ℝ b ((e • id) x) ∘SL (e • ContinuousLinearMap.id ℝ Cf)) (Pi.single i (EuclideanSpace.single k 1)) = … -/ simp [PD]
    have c1 := PDc s i k
    --> c1 : Continuous (PD i k f)
    have c2 := PDc bs i k
    --> c2 : Continuous (PD i k b)
    obtain ⟨C, hC⟩ := c2.bounded_above_of_compact_support (bc.fderiv_apply ℝ _)
    --> C : ℝ;  hC : ∀ (x : Cf), ‖PD i k b x‖ ≤ C
    simp only [d]; rw [← (h i k).2]
    --> ⊢ Filter.Tendsto (fun e => ∫ (x : Cf), (b (e • x) * PD i k f x + f x * (e * PD i k b (e • x))) ^ 2) (nhds 0) (nhds (∫ (x : Cf), (fun x => PD i k f x ^ 2) x))
    refine tendsto_integral_filter_of_dominated_convergence _ (.of_forall fun e => Continuous.aestronglyMeasurable (by fun_prop)) ?_ (((h i k).mul 2).add (hn.mul (2*C^2))).1 (.of_forall fun x => Continuous.tendsto' (by fun_prop) _ _ (by simp [b0]))
    --> ⊢ ∀ᶠ (n : ℝ) in nhds 0, ∀ᵐ (a : Cf), ‖(b (n • a) * PD i k f a + f a * (n * PD i k b (n • a))) ^ 2‖ ≤ 2 * PD i k f a ^ 2 + 2 * C ^ 2 * f a ^ 2
    filter_upwards [Icc_mem_nhds (show (-1:ℝ)<0 by simp) one_pos] with e he
    --> e : ℝ;  he : e ∈ Set.Icc (-1) 1
    --> ⊢ ∀ᵐ (a : Cf), ‖(b (e • a) * PD i k f a + f a * (e * PD i k b (e • a))) ^ 2‖ ≤ …
    refine .of_forall fun x => ?_
    --> x : Cf
    --> ⊢ ‖(b (e • x) * PD i k f x + f x * (e * PD i k b (e • x))) ^ 2‖ ≤ 2 * PD i k f x ^ 2 + 2 * C ^ 2 * f x ^ 2
    have : (e*PD i k b (e • x))^2 ≤ C^2 := by
      rw [← sq_abs, abs_mul]; gcongr; /-> ⊢ |e| * |PD i k b (e • x)| ≤ C -/ exact (mul_le_of_le_one_left (abs_nonneg _) (abs_le.2 he)).trans (hC _)
    rw [Real.norm_of_nonneg (sq_nonneg _)]
    --> ⊢ (b (e • x) * PD i k f x + f x * (e * PD i k b (e • x))) ^ 2 ≤ 2 * PD i k f x ^ 2 + 2 * C ^ 2 * f x ^ 2
    linear_combination 2*f x^2*this+2*PD i k f x^2*b1 (e • x)+sq_nonneg (b (e • x)*PD i k f x-f x*(e*PD i k b (e • x)))
  refine le_of_tendsto_of_tendsto (b := nhdsWithin (0:ℝ) {0}ᶜ) (((L hn).const_mul E).mono_left nhdsWithin_le_nhds) (((tendsto_finset_sum _ fun i _ => tendsto_finset_sum _ fun k _ => (K i k).div_const 2).add (L g)).mono_left nhdsWithin_le_nhds) ?_
  --> ⊢ (fun x => E * ∫ (x_1 : Cf), f x_1 ^ 2 * b (x • x_1) ^ 2) ≤ᶠ[nhdsWithin 0 {0}ᶜ] fun x => ∑ c, ∑ c_1, (∫ (x_1 : Cf), PD c c_1 (F x) x_1 ^ 2) / 2 + ∫ (x_1 : Cf), Mol.potential x_1 * f x_1 ^ 2 * b (x • x_1) ^ 2
  filter_upwards [self_mem_nhdsWithin, nhdsWithin_le_nhds ((L hn).eventually_const_lt pn)] with e he hp
  --> e : ℝ;  he : e ∈ {0}ᶜ;  hp : 0 < ∫ (x : Cf), f x ^ 2 * b (e • x) ^ 2
  --> ⊢ E * ∫ (x : Cf), f x ^ 2 * b (e • x) ^ 2 ≤ ∑ c, ∑ c_1, (∫ (x : Cf), PD c c_1 (F e) x ^ 2) / 2 + ∫ (x : Cf), Mol.potential x * f x ^ 2 * b (e • x) ^ 2
  have c : HasCompactSupport (F e) := (bc.comp_smul he).mul_right
  have q x : f x^2*b (e • x)^2 = F e x^2 := by simp only [F]; /-> ⊢ f x ^ 2 * b (e • x) ^ 2 = (b (e • x) * f x) ^ 2 -/ ring
  have I : Integrable fun x => Mol.potential x*f x^2*b (e • x)^2 := g.1.mono (g.1.1.mul (Continuous.aestronglyMeasurable (by fun_prop))) (.of_forall fun x => bd _ _ _)
  simp only [Set.mem_setOf_eq, mul_assoc, q] at hp I ⊢
  --> hp : 0 < ∫ (x : Cf), F e x ^ 2;  I : Integrable (fun x => Mol.potential x * F e x ^ 2) volume
  --> ⊢ E * ∫ (x : Cf), F e x ^ 2 ≤ … + ∫ (x : Cf), Mol.potential x * F e x ^ 2
  rw [← eneq (fun i k => HI.of (sqint (PDc (Fs e) i k) (c.fderiv_apply ℝ _))) (.of I)]
  --> ⊢ E * ∫ (x : Cf), F e x ^ 2 ≤ Mol.energy (F e)
  refine homog hE (Fs e) c (fun i j h k x => ?_) hp
  --> i j : Fin 17;  h : i ≠ j;  k : ↑i < 9 ↔ ↑j < 9;  x : Fin 17 → Space
  --> ⊢ F e (x ∘ ⇑(Equiv.swap i j)) = -F e x
  change b ((e • x) ∘ Equiv.swap i j)*_ = _
  --> ⊢ b ((e • x) ∘ ⇑(Equiv.swap i j)) * f (x ∘ ⇑(Equiv.swap i j)) = -F e x
  rw [bp, p i j h k, mul_neg]
lemma HI.prd {X Y : Type} [MeasureSpace X] [MeasureSpace Y] [SFinite (volume : Measure X)] [SFinite (volume : Measure Y)] {f : X → ℝ} {g : Y → ℝ} {v w} (a : HI f v) (b : HI g w) : HI (fun x : X × Y => f x.1*g x.2) (v*w) := ⟨a.1.mul_prod b.1, (integral_prod_mul f g).trans (by rw [a.2,b.2])⟩
lemma insD (i : Fin 17) (z : Fin 16 → Space) : ∃ c : Cf, ∀ y, i.insertNth y z = c+ContinuousLinearMap.single ℝ (fun _ => Space) i y := by
  refine ⟨i.insertNth 0 z, fun y => funext fun j => ?_⟩
  --> y : Space;  j : Fin (16 + 1)
  --> ⊢ i.insertNth y z j = (i.insertNth 0 z + (ContinuousLinearMap.single ℝ (fun x => Space) i) y) j
  induction j using Fin.succAboveCases i <;> simp
lemma PDs {f : Cf → ℝ} (s : ContDiff ℝ (⊤:ℕ∞) f) (i : Fin 17) (k) (z : Fin 16 → Space) (y) : pd k (fun y => f (i.insertNth y z)) y = PD i k f (i.insertNth y z) := by
  obtain ⟨c,h⟩ := insD i z
  --> c : Cf;  h : ∀ (y : Space), i.insertNth y z = c + (ContinuousLinearMap.single ℝ (fun x => Space) i) y
  simp only [h]
  --> ⊢ pd k (fun y => f (c + (ContinuousLinearMap.single ℝ (fun x => Space) i) y)) y = PD i k f (c + (ContinuousLinearMap.single ℝ (fun x => Space) i) y)
  exact congrArg (· (EuclideanSpace.single k 1)) ((s.differentiable (by simp) _).hasFDerivAt.comp y ((ContinuousLinearMap.single ℝ (fun _ => Space) i).hasFDerivAt.const_add c)).fderiv
def SG : Finset Pm := @filter _ (fun σ => ∀ i, (σ i).val/9 = i.val/9) (Classical.decPred _) (@univ _ (Fintype.ofFinite _))
lemma mSG {σ} : σ ∈ SG ↔ ∀ i, (σ i).val/9 = i.val/9 := by simp [SG]
attribute [irreducible] SG
def sg (σ : Pm) : ℝ := ((Equiv.Perm.sign σ : ℤ) : ℝ)
lemma sg2 (σ) : sg σ*sg σ=1 := by unfold sg; rcases Int.units_eq_one_or (Equiv.Perm.sign σ) with h|h <;> simp [h]
lemma sgs (σ) {i j} (h : i≠j) : sg (σ*Equiv.swap i j) = -sg σ := by simp [sg, h]
lemma SGs {σ} (h : σ ∈ SG) (i j) : σ*Equiv.swap i j ∈ SG ↔ i.val/9=j.val/9 := by
  simp only [mSG, Equiv.Perm.mul_apply, mSG.1 h]
  --> ⊢ (∀ (i_1 : Fin 17), ↑((Equiv.swap i j) i_1) / 9 = ↑i_1 / 9) ↔ ↑i / 9 = ↑j / 9
  exact ⟨fun k => by simpa using k j, fun k l => by grind⟩
def ob (i : Fin 17) := orb (i%9)
def sl (x : Cf) := ∑ σ ∈ SG, sg σ*∏ i, ob (σ i) (x i)
lemma slP : Pauli 9 sl := by
  intro i j h k x
  --> i j : Fin 17;  h : i ≠ j;  k : ↑i < 9 ↔ ↑j < 9;  x : Fin 17 → Space
  --> ⊢ sl (x ∘ ⇑(Equiv.swap i j)) = -sl x
  have e : i.val/9=j.val/9 := by omega
  unfold sl; rw [← sum_neg_distrib]
  --> ⊢ ∑ σ ∈ SG, sg σ * ∏ i_1, ob (σ i_1) ((x ∘ ⇑(Equiv.swap i j)) i_1) = ∑ x_1 ∈ SG, -(sg x_1 * ∏ i, ob (x_1 i) (x i))
  refine sum_nbij' (·*Equiv.swap i j) (·*Equiv.swap i j) (fun σ a => (SGs a i j).2 e) (fun σ a => (SGs a i j).2 e) (by simp) (by simp) fun σ _ => ?_
  --> σ : Pm;  x✝ : σ ∈ SG  ⊢ … = -(sg (σ * Equiv.swap i j) * ∏ i_1, ob ((σ * Equiv.swap i j) i_1) (x i_1))
  rw [sgs σ h, ← Equiv.prod_comp (Equiv.swap i j)]; /-> ⊢ sg σ * ∏ i_1, ob (σ ((Equiv.swap i j) i_1)) ((x ∘ ⇑(Equiv.swap i j)) ((Equiv.swap i j) i_1)) = -(-sg σ * …) -/ simp
lemma agree {σ τ : Pm} {i j} (h : ∀ k, k≠i → k≠j → σ k=τ k) : τ=σ ∨ τ=σ*Equiv.swap i j := by
  obtain ⟨r, rfl⟩ : ∃ r, τ=σ*r := ⟨σ⁻¹*τ, by simp⟩
  simp at h
  have a := h (r i); have b := h (r j); have I := r.injective
  simp only [I.eq_iff] at a b
  have c := @I i j
  by_cases e : r i=i
  · left; refine Equiv.ext fun k => congrArg σ ?_; have := h k; grind
  · right; congr 1; refine Equiv.ext fun k => ?_; have := h k; grind
lemma half (f : Fin 17 → Fin 17 → ℝ) (h : ∀ i j, f i j=f j i) : ∑ i, ∑ j, f i j = 2*∑ i, ∑ j ∈ Iio i, f i j+∑ i, f i i := …  -- left out, as it's much like another proof
section
variable (H : ∀ i ∈ range nb, 0<ex i) (H1 : ∀ a<9, 0<n1 a)
include H H1
lemma obS {σ τ} (a : σ ∈ SG) (b : τ ∈ SG) (i) : HI (fun x => ob (σ i) x*ob (τ i) x) (if σ i=τ i then 1 else 0) := by
  refine (orbS H H1 (a := σ i%9) (b := τ i%9) (by omega) (by omega)).cg (fun _ => rfl) (if_congr ?_ rfl rfl)
  --> ⊢ σ i = τ i ↔ ↑(σ i) % 9 = ↑(τ i) % 9
  have := mSG.1 a i; have := mSG.1 b i; /-> this✝ : ↑(σ i) / 9 = ↑i / 9;  this : ↑(τ i) / 9 = ↑i / 9 -/ omega
lemma sc1 (i : Fin 17) (g : Fin 17 → Space → ℝ) (w : Space → ℝ) {v : Fin 17 → Fin 17 → ℝ} (h : ∀ a b, HI (fun x => g a x*g b x*w x) (v a b)) :
    HI (fun x : Cf => w (x i)*(∑ σ ∈ SG, sg σ*(g (σ i) (x i)*∏ k : Fin 16, ob (σ (i.succAbove k)) (x (i.succAbove k))))^2) (∑ σ ∈ SG, v (σ i) (σ i)) := by
  let F (σ : Pm) (x : Cf) := g (σ i) (x i)*∏ k : Fin 16, ob (σ (i.succAbove k)) (x (i.succAbove k))
  refine (HI.bil SG SG sg sg (f := F) (g := F) (w := fun x => w (x i)) (v := fun σ τ => if τ=σ then v (σ i) (σ i) else 0) fun σ a τ b => ?_).cg (fun x => by simp only [F]; ring) (sum_congr rfl fun σ a => by simp [a, sg2])
  --> σ : Pm;  a : σ ∈ SG;  τ : Pm;  b : τ ∈ SG
  --> ⊢ HI (fun x => F σ x * F τ x * w (x i)) (if τ = σ then v (σ i) (σ i) else 0)
  have A := h (σ i) (τ i)
  --> A : HI (fun x => g (σ i) x * g (τ i) x * w x) (v (σ i) (τ i))
  have B := HI.pi fun k : Fin 16 => obS H H1 a b (i.succAbove k)
  --> B : HI (fun x => ∏ i_1, ob (σ (i.succAbove i_1)) (x i_1) * ob (τ (i.succAbove i_1)) (x i_1)) (∏ i_1, if σ (i.succAbove i_1) = τ (i.succAbove i_1) then 1 else 0)
  have C := A.prd B
  --> C : HI (fun x => g (σ i) x.1 * g (τ i) x.1 * w x.1 * ∏ i_1, ob (σ (i.succAbove i_1)) (x.2 i_1) * ob (τ (i.succAbove i_1)) (x.2 i_1)) (v (σ i) (τ i) * ∏ i_1, if σ (i.succAbove i_1) = τ (i.succAbove i_1) then 1 else 0)
  refine (C.comp (volume_preserving_piFinSuccAbove (fun _ => Space) i)).cg (fun x => by simp [F, prod_mul_distrib, Fin.removeNth]; ring) ?_
  --> ⊢ … = v (σ i) (τ i) * ∏ i_1, if σ (i.succAbove i_1) = τ (i.succAbove i_1) then 1 else 0
  split_ifs with e
  --> e : τ = σ
  --> ⊢ v (σ i) (σ i) = v (σ i) (τ i) * ∏ i_1, if σ (i.succAbove i_1) = τ (i.succAbove i_1) then 1 else 0
  · simp [e]
  --> e : ¬τ = σ  ⊢ 0 = v (σ i) (τ i) * ∏ i_1, if σ (i.succAbove i_1) = τ (i.succAbove i_1) then 1 else 0
  rw [prod_boole, if_neg, mul_zero]
  --> ⊢ ¬∀ i_1 ∈ univ, σ (i.succAbove i_1) = τ (i.succAbove i_1)
  intro k
  --> k : ∀ i_1 ∈ univ, σ (i.succAbove i_1) = τ (i.succAbove i_1)  ⊢ False
  have := agree (σ := σ) (τ := τ) (i := i) (j := i) fun l n _ => by obtain ⟨m, rfl⟩ := Fin.exists_succAbove_eq n; /-> m : Fin 16;  n x✝ : i.succAbove m ≠ i  ⊢ σ (i.succAbove m) = τ (i.succAbove m) -/ exact k m (mem_univ _)
  --> this : τ = σ ∨ τ = σ * Equiv.swap i i
  simp [e, ← Equiv.Perm.one_def] at this
def JK (a b : Fin 17) := er2 (a%9) (a%9) (b%9) (b%9) - if a.val/9=b.val/9 then er2 (a%9) (b%9) (b%9) (a%9) else 0
lemma sc2 (i j : Fin 17) (n : j≠i) : HI (fun x : Cf => 1/‖x i-x j‖*sl x^2) (∑ σ ∈ SG, JK (σ i) (σ j)) := by
  let F (σ : Pm) (x : Cf) := ∏ k, ob (σ k) (x k)
  refine (HI.bil SG SG sg sg (f := F) (g := F) (w := fun x => 1/‖x i-x j‖) (v := fun σ τ => er2 (σ i%9) (τ i%9) (σ j%9) (τ j%9)*((if τ=σ then 1 else 0)+if τ=σ*Equiv.swap i j then 1 else 0)) fun σ a τ b => ?_).cg (fun x => by simp only [F, sl]; ring) (sum_congr rfl fun σ a => ?_)
  swap
  --> σ : Pm;  a : σ ∈ SG
  --> ⊢ JK (σ i) (σ j) = ∑ j_1 ∈ SG, sg σ * sg j_1 * (er2 (↑(σ i) % 9) (↑(j_1 i) % 9) (↑(σ j) % 9) (↑(j_1 j) % 9) * ((if j_1 = σ then 1 else 0) + if j_1 = σ * Equiv.swap i j then 1 else 0))
  · simp [mul_add, sum_add_distrib, a, SGs a, sgs σ n.symm, sg2, JK, mSG.1 a]; /-> ⊢ (er2 (↑(σ i) % 9) (↑(σ i) % 9) (↑(σ j) % 9) (↑(σ j) % 9) - if ↑i / 9 = ↑j / 9 then er2 (↑(σ i) % 9) (↑(σ j) % 9) (↑(σ j) % 9) (↑(σ i) % 9) else 0) = er2 (↑(σ i) % 9) (↑(σ i) % 9) (↑(σ j) % 9) (↑(σ j) % 9) + if ↑i / 9 = ↑j / 9 then -er2 (↑(σ i) % 9) (↑(σ j) % 9) (↑(σ j) % 9) (↑(σ i) % 9) else 0 -/ split_ifs <;> ring
  --> σ : Pm;  a : σ ∈ SG;  τ : Pm;  b : τ ∈ SG
  --> ⊢ HI (fun x => F σ x * F τ x * (1 / ‖x i - x j‖)) (er2 (↑(σ i) % 9) (↑(τ i) % 9) (↑(σ j) % 9) (↑(τ j) % 9) * ((if τ = σ then 1 else 0) + if τ = σ * Equiv.swap i j then 1 else 0))
  obtain ⟨m, hm⟩ := Fin.exists_succAbove_eq n
  --> m : Fin 16;  hm : i.succAbove m = j
  have C := (orbE H (σ i%9) (τ i%9) (σ j%9) (τ j%9)).prd (HI.pi fun k : Fin 15 => obS H H1 a b (i.succAbove (m.succAbove k)))
  --> C : HI (fun x => orb (↑(σ i) % 9) x.1.1 * orb (↑(τ i) % 9) x.1.1 * (orb (↑(σ j) % 9) x.1.2 * orb (↑(τ j) % 9) x.1.2 * (1 / ‖x.1.1 - x.1.2‖)) * ∏ i_1, ob (σ (i.succAbove (m.succAbove i_1))) (x.2 i_1) * ob (τ (i.succAbove (m.succAbove i_1))) (x.2 i_1)) (er2 (↑(σ i) % 9) (↑(τ i) % 9) (↑(σ j) % 9) (↑(τ j) % 9) * ∏ i_1, if σ (i.succAbove (m.succAbove i_1)) = τ (i.succAbove (m.succAbove i_1)) then 1 else 0)
  have M : MeasurePreserving (fun x : Cf => ((x i, x (i.succAbove m)), fun k : Fin 15 => x (i.succAbove (m.succAbove k)))) :=
    (MeasurePreserving.symm _ volume_preserving_prodAssoc).comp (((MeasurePreserving.id volume).prod (volume_preserving_piFinSuccAbove (fun _ => Space) m)).comp (volume_preserving_piFinSuccAbove (fun _ => Space) i))
  refine (C.comp M).cg (fun x => ?_) ?_
  --> x : Cf  ⊢ (long)
  · simp only [F, Fin.prod_univ_succAbove _ i, Fin.prod_univ_succAbove _ m, prod_mul_distrib, hm, ob]; ring
  --> ⊢ … * … = er2 (↑(σ i) % 9) (↑(τ i) % 9) (↑(σ j) % 9) (↑(τ j) % 9) * ∏ i_1, if σ (i.succAbove (m.succAbove i_1)) = τ (i.succAbove (m.succAbove i_1)) then 1 else 0
  congr 1
  --> ⊢ ((if τ = σ then 1 else 0) + if τ = σ * Equiv.swap i j then 1 else 0) = ∏ i_1, if σ (i.succAbove (m.succAbove i_1)) = τ (i.succAbove (m.succAbove i_1)) then 1 else 0
  have ne : σ≠σ*Equiv.swap i j := by simp [n.symm]
  by_cases e : τ=σ
  --> e : τ = σ
  · rw [e, if_neg ne]; /-> ⊢ (if σ = σ then 1 else 0) + 0 = ∏ i_1, if σ (i.succAbove (m.succAbove i_1)) = σ (i.succAbove (m.succAbove i_1)) then 1 else 0 -/ simp
  --> e : ¬τ = σ
  by_cases f : τ=σ*Equiv.swap i j
  --> f : τ = σ * Equiv.swap i j
  · rw [if_neg e, if_pos f, zero_add, prod_eq_one]; intro k _
    --> k : Fin 15;  a✝ : k ∈ univ
    --> ⊢ (if σ (i.succAbove (m.succAbove k)) = τ (i.succAbove (m.succAbove k)) then 1 else 0) = 1
    rw [f, Equiv.Perm.mul_apply, Equiv.swap_apply_of_ne_of_ne (by simp) (by simp [← hm]), if_pos rfl]
  --> f : ¬τ = σ * Equiv.swap i j
  rw [if_neg e, if_neg f, prod_boole, if_neg, add_zero]
  --> ⊢ ¬∀ i_1 ∈ univ, σ (i.succAbove (m.succAbove i_1)) = τ (i.succAbove (m.succAbove i_1))
  refine fun k => (agree fun l u v => ?_).elim e f
  --> k : ∀ i_1 ∈ univ, σ (i.succAbove (m.succAbove i_1)) = τ (i.succAbove (m.succAbove i_1));  l : Fin 17
  --> u : l ≠ i;  v : l ≠ j  ⊢ σ l = τ l
  obtain ⟨l, rfl⟩ := Fin.exists_succAbove_eq u
  --> l : Fin 16;  u : i.succAbove l ≠ i;  v : i.succAbove l ≠ j  ⊢ σ (i.succAbove l) = τ (i.succAbove l)
  obtain ⟨l, rfl⟩ := Fin.exists_succAbove_eq (show l≠m by rintro rfl; exact v hm)
  --> l : Fin 15;  u : i.succAbove (m.succAbove l) ≠ i;  v : i.succAbove (m.succAbove l) ≠ j
  --> ⊢ σ (i.succAbove (m.succAbove l)) = τ (i.succAbove (m.succAbove l))
  exact k l (mem_univ _)
lemma upper {E} (hE : ∀ f, Mol.IsState f → E ≤ Mol.energy f) : E ≤ upp+nuclearRepulsion nuclei := by
  have os a : ContDiff ℝ (⊤:ℕ∞) (ob a) := orbsm _
  have s : ContDiff ℝ (⊤:ℕ∞) sl := ContDiff.sum fun σ _ => contDiff_const.mul (contDiff_prod fun i _ => (os _).comp (by fun_prop))
  have e (i : Fin 17) (x : Cf) : ∑ σ ∈ SG, sg σ*(ob (σ i) (x i)*∏ k : Fin 16, ob (σ (i.succAbove k)) (x (i.succAbove k))) = sl x := by simp only [sl, Fin.prod_univ_succAbove _ i]
  have N := sc1 H H1 0 ob (fun _ => 1) fun a b => (orbS H H1 (a := a%9) (b := b%9) (by omega) (by omega)).cg (fun _ => mul_one _) rfl
  --> N : HI (fun x => 1 * (∑ σ ∈ SG, sg σ * (ob (σ 0) (x 0) * ∏ k, ob (σ (Fin.succAbove 0 k)) (x (Fin.succAbove 0 k)))) ^ 2) (∑ σ ∈ SG, if ↑(σ 0) % 9 = ↑(σ 0) % 9 then 1 else 0)
  have V i n := sc1 H H1 i ob _ fun a b => orbV H (a%9) (b%9) n
  --> V : ∀ (i : Fin 17) (n : ℕ), HI (fun x => 1 / ‖x i - ax (nucz n)‖ * (∑ σ ∈ SG, sg σ * (ob (σ i) (x i) * ∏ k, ob (σ (i.succAbove k)) (x (i.succAbove k)))) ^ 2) (∑ σ ∈ SG, ∑ i_1 ∈ range nb, ∑ j ∈ range nb, c2 (↑(σ i) % 9) i_1 * c2 (↑(σ i) % 9) j * VN n i_1 j)
  simp only [e, one_mul, if_true] at N V
  --> N : HI (fun x => sl x ^ 2) (∑ x ∈ SG, 1)
  --> V : ∀ (i : Fin 17) (n : ℕ), HI (fun x => 1 / ‖x i - ax (nucz n)‖ * sl x ^ 2) …
  have l2 a k : MemLp (pd k (ob a)) 2 := (memLp_two_iff_integrable_sq (f := pd k (ob a)) (((os a).continuous_fderiv (by simp)).clm_apply continuous_const).aestronglyMeasurable).2 (by simp only [sq]; /-> a : Fin 17;  k : Fin 3  ⊢ Integrable (fun x => pd k (ob a) x * pd k (ob a) x) volume -/ exact (orbT H _).1 k)
  have T i k : HI (fun x => PD i k sl x^2) (∑ σ ∈ SG, ∫ x, pd k (ob (σ i)) x*pd k (ob (σ i)) x) := by
    refine (sc1 H H1 i (fun a => pd k (ob a)) (fun _ => 1) fun a b => (HI.of ((l2 a k).integrable_mul (l2 b k))).cg (fun _ => mul_one _) rfl).cg (fun x => ?_) rfl
    --> x : Cf
    --> ⊢ PD i k sl x ^ 2 = 1 * (∑ σ ∈ SG, sg σ * (pd k (ob (σ i)) (x i) * ∏ k, ob (σ (i.succAbove k)) (x (i.succAbove k)))) ^ 2
    rw [one_mul]; congr 1
    --> ⊢ PD i k sl x = ∑ σ ∈ SG, sg σ * (pd k (ob (σ i)) (x i) * ∏ k, ob (σ (i.succAbove k)) (x (i.succAbove k)))
    have := PDs s i k (i.removeNth x) (x i)
    --> this : pd k (fun y => sl (i.insertNth y (i.removeNth x))) (x i) = PD i k sl (i.insertNth (x i) (i.removeNth x))
    rw [Fin.insertNth_self_removeNth] at this
    --> this : pd k (fun y => sl (i.insertNth y (i.removeNth x))) (x i) = PD i k sl x
    rw [← this]; simp only [← e i, Fin.insertNth_apply_same, Fin.insertNth_apply_succAbove, Fin.removeNth]
    --> ⊢ pd k (fun y => ∑ x_1 ∈ SG, sg x_1 * (ob (x_1 i) y * ∏ x_2, ob (x_1 (i.succAbove x_2)) (x (i.succAbove x_2)))) (x i) = …
    rw [pd, (HasFDerivAt.fun_sum fun (σ : Pm) _ => (((os (σ i)).differentiable (by simp) (x i)).hasFDerivAt.mul_const (∏ k : Fin 16, ob (σ (i.succAbove k)) (x (i.succAbove k)))).const_mul (sg σ)).fderiv]
    --> ⊢ (∑ i_1 ∈ SG, sg i_1 • (∏ k, ob (i_1 (i.succAbove k)) (x (i.succAbove k))) • fderiv ℝ (ob (i_1 i)) (x i)) (EuclideanSpace.single k 1) = …
    simp [pd, mul_comm]
  have P := (HI.sum univ fun i _ => (HI.sum (Iio i) fun j h => sc2 H H1 i j (mem_Iio.1 h).ne).sub (HI.sum (range 4) fun n _ => (V i n).mul (nucq n))).add (N.mul (nuclearRepulsion nuclei))
  --> P : HI (fun x => ∑ i, (∑ i_1 < i, 1 / ‖x i - x i_1‖ * sl x ^ 2 - ∑ i_1 ∈ range 4, nucq i_1 * (1 / ‖x i - ax (nucz i_1)‖ * sl x ^ 2)) + nuclearRepulsion nuclei * sl x ^ 2) (∑ i, (∑ i_1 < i, ∑ σ ∈ SG, JK (σ i) (σ i_1) - ∑ i_1 ∈ range 4, nucq i_1 * ∑ σ ∈ SG, ∑ i_2 ∈ range nb, ∑ j ∈ range nb, c2 (↑(σ i) % 9) i_2 * c2 (↑(σ i) % 9) j * VN i_1 i_2 j) + nuclearRepulsion nuclei * ∑ x ∈ SG, 1)
  have pn : 0<∑ σ ∈ SG, (1:ℝ) := sum_pos (by simp) ⟨1, mSG.2 fun _ => rfl⟩
  have := cutoff hE s slP T (P.cg (fun x => by simp only [poteq, add_mul, sum_mul, sub_mul, mul_assoc]) rfl) N pn
  --> this : E * ∑ x ∈ SG, 1 ≤ ∑ i, ∑ k, (∑ σ ∈ SG, ∫ (x : Space), pd k (ob (σ i)) x * pd k (ob (σ i)) x) / 2 + (∑ i, (∑ i_1 < i, ∑ σ ∈ SG, JK (σ i) (σ i_1) - ∑ i_1 ∈ range 4, nucq i_1 * ∑ σ ∈ SG, ∑ i_2 ∈ range nb, ∑ j ∈ range nb, c2 (↑(σ i) % 9) i_2 * c2 (↑(σ i) % 9) j * VN i_1 i_2 j) + nuclearRepulsion nuclei * ∑ x ∈ SG, 1)
  refine le_of_mul_le_mul_right (this.trans_eq ?_) pn
  --> ⊢ ∑ i, ∑ k, (∑ σ ∈ SG, ∫ (x : Space), pd k (ob (σ i)) x * pd k (ob (σ i)) x) / 2 + (∑ i, (∑ i_1 < i, ∑ σ ∈ SG, JK (σ i) (σ i_1) - ∑ i_1 ∈ range 4, nucq i_1 * ∑ σ ∈ SG, ∑ i_2 ∈ range nb, ∑ j ∈ range nb, c2 (↑(σ i) % 9) i_2 * c2 (↑(σ i) % 9) j * VN i_1 i_2 j) + nuclearRepulsion nuclei * ∑ x ∈ SG, 1) = (upp + nuclearRepulsion nuclei) * ∑ x ∈ SG, 1
  have sw {I : Type} (s : Finset I) (f : I → Pm → ℝ) : ∑ i ∈ s, ∑ σ ∈ SG, f i σ = ∑ σ ∈ SG, ∑ i ∈ s, f i σ := sum_comm
  simp only [mul_sum SG, sum_div SG, @sw ℕ, @sw (Fin 3), @sw (Fin 17), ← sum_sub_distrib (s := SG), ← sum_add_distrib (s := SG)]
  --> ⊢ ∑ x ∈ SG, (∑ i, ∑ i_1, (∫ (x_1 : Space), pd i_1 (ob (x i)) x_1 * pd i_1 (ob (x i)) x_1) / 2 + (∑ i, (∑ i_1 < i, JK (x i) (x i_1) - ∑ i_1 ∈ range 4, nucq i_1 * ∑ i_2 ∈ range nb, ∑ j ∈ range nb, c2 (↑(x i) % 9) i_2 * c2 (↑(x i) % 9) j * VN i_1 i_2 j) + nuclearRepulsion nuclei * 1)) = ∑ i ∈ SG, (upp + nuclearRepulsion nuclei) * 1
  refine sum_congr rfl fun σ _ => ?_
  --> σ : Pm;  x✝ : σ ∈ SG
  --> ⊢ ∑ i, ∑ i_1, (∫ (x : Space), pd i_1 (ob (σ i)) x * pd i_1 (ob (σ i)) x) / 2 + (∑ i, (∑ i_1 < i, JK (σ i) (σ i_1) - ∑ i_1 ∈ range 4, nucq i_1 * ∑ i_2 ∈ range nb, ∑ j ∈ range nb, c2 (↑(σ i) % 9) i_2 * c2 (↑(σ i) % 9) j * VN i_1 i_2 j) + nuclearRepulsion nuclei * 1) = (upp + nuclearRepulsion nuclei) * 1
  have es a b c d : er2 a b c d = er2 c d a b := by
    rw [← (orbE H a b c d).2]
    --> ⊢ ∫ (x : Space × Space), (fun x => orb a x.1 * orb b x.1 * (orb c x.2 * orb d x.2 * (1 / ‖x.1 - x.2‖))) x = er2 c d a b
    exact (((orbE H c d a b).comp (e := Prod.swap) Measure.measurePreserving_swap).cg (fun x => by simp only [Prod.swap, norm_sub_rev x.1]; ring) rfl).2
  have js a b : JK a b = JK b a := by unfold JK; congr 1; exact es ..; /-> ⊢ (if ↑a / 9 = ↑b / 9 then er2 (↑a % 9) (↑b % 9) (↑b % 9) (↑a % 9) else 0) = if ↑b / 9 = ↑a / 9 then er2 (↑b % 9) (↑a % 9) (↑a % 9) (↑b % 9) else 0 -/ exact if_congr eq_comm (es ..) rfl
  have h1 := half JK js
  --> h1 : ∑ i, ∑ j, JK i j = 2 * ∑ i, ∑ j < i, JK i j + ∑ i, JK i i
  have h2 := half (fun i j => JK (σ i) (σ j)) fun _ _ => js _ _
  --> h2 : ∑ i, ∑ j, JK (σ i) (σ j) = 2 * ∑ i, ∑ j < i, JK (σ i) (σ j) + ∑ i, JK (σ i) (σ i)
  simp only [Equiv.sum_comp σ (JK _)] at h2
  --> h2 : ∑ x, ∑ i, JK (σ x) i = 2 * ∑ i, ∑ j < i, JK (σ i) (σ j) + ∑ i, JK (σ i) (σ i)
  rw [Equiv.sum_comp σ (fun i => ∑ j, JK i j), Equiv.sum_comp σ (fun i => JK i i)] at h2
  --> h2 : ∑ i, ∑ j, JK i j = 2 * ∑ i, ∑ j < i, JK (σ i) (σ j) + ∑ i, JK i i
  have u : upp = ∑ i, e1 (σ i%9)+∑ i, ∑ j ∈ Iio i, JK i j := by
    rw [Equiv.sum_comp σ (fun i => e1 (i%9)), upp, sum_range, sum_add_distrib]; /-> ⊢ ∑ x, e1 (↑x % 9) + ∑ x, ∑ b ∈ range ↑x, (er2 (↑x % 9) (↑x % 9) (b % 9) (b % 9) - if ↑x / 9 = b / 9 then er2 (↑x % 9) (b % 9) (b % 9) (↑x % 9) else 0) = ∑ i, e1 (↑i % 9) + ∑ i, ∑ j < i, JK i j -/ congr 1
  simp only [e1, ← sum_div, ob, (orbT H _).2, sum_sub_distrib] at u ⊢
  --> u : upp = (∑ i, ∑ i_1 ∈ range nb, ∑ j ∈ range nb, c2 (↑(σ i) % 9) i_1 * c2 (↑(σ i) % 9) j * TT i_1 j) / 2 - ∑ x, ∑ n ∈ range 4, nucq n * ∑ i ∈ range nb, ∑ j ∈ range nb, c2 (↑(σ x) % 9) i * c2 (↑(σ x) % 9) j * VN n i j + ∑ i, ∑ j < i, JK i j
  --> ⊢ (∑ i, ∑ i_1 ∈ range nb, ∑ j ∈ range nb, c2 (↑(σ i) % 9) i_1 * c2 (↑(σ i) % 9) j * TT i_1 j) / 2 + (∑ x, ∑ i < x, JK (σ x) (σ i) - ∑ x, ∑ i ∈ range 4, nucq i * ∑ i_1 ∈ range nb, ∑ j ∈ range nb, c2 (↑(σ x) % 9) i_1 * c2 (↑(σ x) % 9) j * VN i i_1 j + nuclearRepulsion nuclei * 1) = (upp + nuclearRepulsion nuclei) * 1
  linarith only [u,h1,h2]
end
class Cp {X : Type} [TopologicalSpace X] [MeasurableSpace X] (m : Measure X) : Prop where
  pr : IsProbabilityMeasure m
  cp : ∃ K, IsCompact K ∧ ∀ᵐ x ∂m, x ∈ K
section
variable {X Y : Type} [MetricSpace X] [ProperSpace X] [MeasurableSpace X] [BorelSpace X] [MetricSpace Y] [ProperSpace Y] [MeasurableSpace Y] [BorelSpace Y] {m : Measure X} {n : Measure Y} [hm : Cp m] [hn : Cp n]
lemma cim {f g : X → ℝ} (i : Integrable g m) (h : Continuous f) : Integrable (fun x => g x*f x) m := by
  obtain ⟨K,k,a⟩ := hm.cp
  --> K : Set X;  k : IsCompact K;  a : ∀ᵐ (x : X) ∂m, x ∈ K
  obtain ⟨C,c⟩ := k.exists_bound_of_continuousOn h.continuousOn
  --> C : ℝ;  c : ∀ x ∈ K, ‖f x‖ ≤ C
  exact i.mul_bdd h.aestronglyMeasurable (a.mono c)
lemma ci {f : X → ℝ} (h : Continuous f) : Integrable f m := by
  have := hm.pr; /-> this : IsProbabilityMeasure m -/ simpa using cim (m := m) (integrable_const 1) h
instance cpp : Cp (m.prod n) := by
  have := hm.pr; have := hn.pr
  --> this✝ : IsProbabilityMeasure m;  this : IsProbabilityMeasure n
  obtain ⟨K,k,a⟩ := hm.cp; obtain ⟨L,l,b⟩ := hn.cp
  --> K : Set X;  k : IsCompact K;  a : ∀ᵐ (x : X) ∂m, x ∈ K;  L : Set Y;  l : IsCompact L
  --> b : ∀ᵐ (x : Y) ∂n, x ∈ L
  exact ⟨inferInstance, _, k.prod l, (Measure.quasiMeasurePreserving_fst.ae a).and (Measure.quasiMeasurePreserving_snd.ae b)⟩
lemma cpar {f : X × Y → ℝ} (h : Continuous f) : Continuous fun x => ∫ y, f (x,y) ∂n := by
  have := hn.pr; obtain ⟨L,l,b⟩ := hn.cp
  --> this : IsProbabilityMeasure n;  L : Set Y;  l : IsCompact L;  b : ∀ᵐ (x : Y) ∂n, x ∈ L
  rw [← Measure.restrict_eq_self_of_ae_mem b]
  --> ⊢ Continuous fun x => ∫ (y : Y) in L, f (x, y) ∂n
  exact continuous_parametric_integral_of_continuous (f := fun x y => f (x,y)) h l
macro "cI" : tactic => `(tactic| exact ci (by fun_prop))
lemma isq {f g : X → ℝ} (h : Continuous f) (k : Continuous g) : ∫ x, (f x-g x)^2 ∂m = ∫ x, f x^2 ∂m-2*∫ x, f x*g x ∂m+∫ x, g x^2 ∂m := by
  simp only [sub_sq, mul_assoc]; /-> ⊢ ∫ (x : X), f x ^ 2 - 2 * (f x * g x) + g x ^ 2 ∂m = … -/ rw [integral_add, integral_sub, integral_const_mul] <;> cI
lemma isc {f : X → ℝ} (h : Continuous f) (c) : ∫ x, (f x-c)^2 ∂m = ∫ x, f x^2 ∂m-(∫ x, f x ∂m)^2+(∫ x, f x ∂m-c)^2 := by
  have := hm.pr; rw [isq h continuous_const]; simp [integral_mul_const]; /-> this : IsProbabilityMeasure m  ⊢ ∫ (x : X), f x ^ 2 ∂m - 2 * ((∫ (a : X), f a ∂m) * c) + c ^ 2 = ∫ (x : X), f x ^ 2 ∂m - (∫ (a : X), f a ∂m) ^ 2 + (∫ (a : X), f a ∂m - c) ^ 2 -/ ring
lemma jen {f : X → ℝ} (h : Continuous f) : (∫ x, f x ∂m)^2 ≤ ∫ x, f x^2 ∂m := by
  have : 0 ≤ ∫ x, (f x-∫ x, f x ∂m)^2 ∂m := integral_nonneg fun _ => sq_nonneg _
  simpa [isc h] using this
def Vr (m : Measure X) (f : X → ℝ) := ∫ x, f x^2 ∂m-(∫ x, f x ∂m)^2
lemma efron {f g k : X × Y → ℝ} (h : Continuous f) (cg : Continuous g) (ck : Continuous k) (a : ∀ y, Vr m (fun x => f (x,y)) ≤ ∫ x, g (x,y) ∂m) (b : ∀ x, Vr n (fun y => f (x,y)) ≤ ∫ y, k (x,y) ∂n) : Vr (m.prod n) f ≤ ∫ p, g p+k p ∂m.prod n := by
  have := hm.pr; have := hn.pr
  --> this✝ : IsProbabilityMeasure m;  this : IsProbabilityMeasure n
  have c1 := cpar (n := n) h
  --> c1 : Continuous fun x => ∫ (y : Y), f (x, y) ∂n
  have c2 : Continuous fun y => ∫ x, f (x,y) ∂m := cpar (h.comp continuous_swap)
  have I {f : X × Y → ℝ} (h : Continuous f) : Integrable f (m.prod n) := ci h
  have i2 := I (f := fun p => f p^2) (by fun_prop)
  --> i2 : Integrable (fun p => f p ^ 2) (m.prod n)
  have B := integral_mono (μ := m) (i2.integral_prod_left.sub' (ci (c1.fun_pow 2))) (I ck).integral_prod_left b
  --> B : ∫ (x : X), ∫ (y : Y), f (x, y) ^ 2 ∂n - (∫ (y : Y), f (x, y) ∂n) ^ 2 ∂m ≤ ∫ (x : X), ∫ (y : Y), k (x, y) ∂n ∂m
  rw [integral_sub i2.integral_prod_left (ci (c1.fun_pow 2)), ← integral_prod _ i2, ← integral_prod _ (I ck)] at B
  --> B : ∫ (z : X × Y), f z ^ 2 ∂m.prod n - ∫ (a : X), (∫ (y : Y), f (a, y) ∂n) ^ 2 ∂m ≤ ∫ (z : X × Y), k z ∂m.prod n
  have c3 : Continuous fun p : X × Y => f p-∫ x, f (x,p.2) ∂m := h.sub (c2.comp continuous_snd)
  have i3 := I (c3.fun_pow 2)
  --> i3 : Integrable (fun i => (f i - ∫ (x : X), f (x, i.2) ∂m) ^ 2) (m.prod n)
  have A := integral_mono i3.integral_prod_right (I cg).integral_prod_right fun y => by
    --> y : Y  ⊢ ∫ (x : X), (f (x, y) - ∫ (x_1 : X), f (x_1, (x, y).2) ∂m) ^ 2 ∂m ≤ ∫ (x : X), g (x, y) ∂m
    dsimp only; rw [isc (by fun_prop)]; /-> ⊢ ∫ (x : X), f (x, y) ^ 2 ∂m - (∫ (x : X), f (x, y) ∂m) ^ 2 + (∫ (x : X), f (x, y) ∂m - ∫ (x : X), f (x, y) ∂m) ^ 2 ≤ ∫ (x : X), g (x, y) ∂m -/ simpa [Vr] using a y
  --> A : ∫ (x : Y), ∫ (x_1 : X), (f (x_1, x) - ∫ (x_2 : X), f (x_2, (x_1, x).2) ∂m) ^ 2 ∂m ∂n ≤ ∫ (x : Y), ∫ (x_1 : X), g (x_1, x) ∂m ∂n
  rw [← integral_prod_symm _ i3, ← integral_prod_symm _ (I cg)] at A
  --> A : ∫ (z : X × Y), (f z - ∫ (x : X), f (x, z.2) ∂m) ^ 2 ∂m.prod n ≤ ∫ (z : X × Y), g z ∂m.prod n
  have C := integral_mono (ci ((c1.fun_sub (continuous_const (y := ∫ p, f p ∂m.prod n))).fun_pow 2)) i3.integral_prod_left fun x => by
    --> x : X
    --> ⊢ (∫ (y : Y), f (x, y) ∂n - ∫ (p : X × Y), f p ∂m.prod n) ^ 2 ≤ ∫ (y : Y), (f (x, y) - ∫ (x_1 : X), f (x_1, (x, y).2) ∂m) ^ 2 ∂n
    dsimp only; rw [integral_prod_symm _ (I h), ← integral_sub (by cI) (ci c2)]; /-> ⊢ (∫ (a : Y), f (x, a) - ∫ (x : X), f (x, a) ∂m ∂n) ^ 2 ≤ ∫ (y : Y), (f (x, y) - ∫ (x : X), f (x, y) ∂m) ^ 2 ∂n -/ exact jen (Continuous.sub (by fun_prop) c2)
  --> C : ∫ (x : X), (∫ (y : Y), f (x, y) ∂n - ∫ (p : X × Y), f p ∂m.prod n) ^ 2 ∂m ≤ ∫ (x : X), ∫ (y : Y), (f (x, y) - ∫ (x_1 : X), f (x_1, (x, y).2) ∂m) ^ 2 ∂n ∂m
  rw [← integral_prod _ i3, isc c1, ← integral_prod _ (I h)] at C
  --> C : ∫ (x : X), (∫ (y : Y), f (x, y) ∂n) ^ 2 ∂m - (∫ (z : X × Y), f z ∂m.prod n) ^ 2 + (∫ (z : X × Y), f z ∂m.prod n - ∫ (p : X × Y), f p ∂m.prod n) ^ 2 ≤ ∫ (z : X × Y), (f z - ∫ (x : X), f (x, z.2) ∂m) ^ 2 ∂m.prod n
  rw [integral_add (I cg) (I ck), Vr]; /-> ⊢ ∫ (x : X × Y), f x ^ 2 ∂m.prod n - (∫ (x : X × Y), f x ∂m.prod n) ^ 2 ≤ ∫ (a : X × Y), g a ∂m.prod n + ∫ (a : X × Y), k a ∂m.prod n -/ linarith
end
def Good (m : Measure ℝ) (a b C L R B : ℝ) (l : ℝ → ℝ) := ∀ u d : ℝ → ℝ, (∀ x, HasDerivAt u (d x) x) → Continuous d →
  Vr m u ≤ ∫ x, C*d x^2 ∂m ∧ L*(∫ x, u x ∂m-u a)^2+R*(∫ x, u x ∂m-u b)^2 ≤ ∫ x, d x^2 ∂m ∧ ∀ v t : ℝ, 0<t → 0 ≤ ∫ x, v*l x*u x^2+|v| *B*(t*u x^2+d x^2/t) ∂m
def wm (a b : ℝ) (w : ℝ → ℝ) := (volume.restrict (Set.Ioc a b)).withDensity fun x => ENNReal.ofReal (w x)
lemma wmi {a b : ℝ} {w} (h : a<b) (c : Continuous w) (p : ∀ x, a<x → 0<w x) (f : ℝ → ℝ) : ∫ x, f x ∂wm a b w = ∫ x in a..b, w x*f x := by
  rw [wm, integral_withDensity_eq_integral_toReal_smul (by fun_prop) (by simp), intervalIntegral.integral_of_le h.le]
  --> ⊢ ∫ (x : ℝ) in Set.Ioc a b, (ENNReal.ofReal (w x)).toReal • f x = ∫ (x : ℝ) in Set.Ioc a b, w x * f x ∂volume
  exact setIntegral_congr_fun measurableSet_Ioc fun x hx => by simp [(p x hx.1).le]
lemma wma (a b w) : ∀ᵐ x ∂wm a b w, x ∈ Set.Ioc a b := (withDensity_absolutelyContinuous _ _).ae_le (ae_restrict_mem measurableSet_Ioc)
lemma wmc {a b : ℝ} {w} (h : a<b) (c : Continuous w) (p : ∀ x, a<x → 0<w x) (e : ∫ x in a..b, w x=1) : Cp (wm a b w) :=
  ⟨⟨by simpa [e, Measure.real, ENNReal.toReal_eq_one_iff] using wmi h c p fun _ => 1⟩, _, isCompact_Icc, (wma a b w).mono fun _ h => Set.Ioc_subset_Icc_self h⟩
lemma ftc {a b : ℝ} {F f g : ℝ → ℝ} (h : a≤b) (d : ∀ x, HasDerivAt F (f x) x) (c : Continuous g) (l : ∀ x, a<x → x<b → f x ≤ g x) : F b-F a ≤ ∫ x in a..b, g x := …  -- left out, as it's much like another proof
lemma dco {u d : ℝ → ℝ} (h : ∀ x, HasDerivAt u (d x) x) : Continuous u := continuous_iff_continuousAt.2 fun x => (h x).continuousAt
macro "iI" : tactic => `(tactic| exact Continuous.intervalIntegrable (by fun_prop) _ _)
lemma poin {a b : ℝ} (h : a<b) {u d : ℝ → ℝ} (hd : ∀ x, HasDerivAt u (d x) x) (cd : Continuous d) : ∫ x in a..b, (u x-u ((a+b)/2))^2 ≤ (b-a)^2/8*∫ x in a..b, d x^2 := by
  have cu := dco hd
  --> cu : Continuous u
  have cs {x y} (h : x<y) : (u y-u x)^2 ≤ (y-x)*∫ t in x..y, d t^2 := by
    have := ftc (g := fun t => (y-x)^2*d t^2) h.le (fun t => ((hd t).const_mul (2*(y-x)*(u y-u x))).fun_sub ((hasDerivAt_id' t).const_mul ((u y-u x)^2))) (by fun_prop) fun t _ _ => by linear_combination sq_nonneg ((y-x)*d t-(u y-u x))
    --> this : 2 * (y - x) * (u y - u x) * u y - (u y - u x) ^ 2 * y - (2 * (y - x) * (u y - u x) * u x - (u y - u x) ^ 2 * x) ≤ ∫ (x_1 : ℝ) in x..y, (y - x) ^ 2 * d x_1 ^ 2
    rw [intervalIntegral.integral_const_mul] at this
    --> this : … ≤ (y - x) ^ 2 * ∫ (x : ℝ) in x..y, d x ^ 2
    exact le_of_mul_le_mul_left (by linear_combination this) (sub_pos.2 h)
  have cs' x y : (u y-u x)^2 ≤ (y-x)*∫ t in x..y, d t^2 := by
    rcases lt_trichotomy x y with h|h|h
    --> h : x < y
    · exact cs h
    --> h : x = y
    · simp [h]
    --> h : y < x
    · rw [intervalIntegral.integral_symm]; /-> ⊢ (u y - u x) ^ 2 ≤ (y - x) * -∫ (x : ℝ) in y..x, d x ^ 2 -/ linear_combination cs h
  have := ftc (g := fun x => (b-a)^2/8*d x^2-(u x-u ((a+b)/2))^2) h.le (fun x => ((((hasDerivAt_id' x).sub_const a).fun_mul ((hasDerivAt_id' x).const_sub b)).div_const 2).fun_mul ((cd.fun_pow 2).integral_hasStrictDerivAt ((a+b)/2) x).hasDerivAt) (by fun_prop) fun x _ _ => by linear_combination cs' ((a+b)/2) x+sq_nonneg ((x-(a+b)/2)*d x)/2
  --> this : ((b - a) * (b - b) / 2 * ∫ (x : ℝ) in (a + b) / 2..b, d x ^ 2) - (a - a) * (b - a) / 2 * ∫ (x : ℝ) in (a + b) / 2..a, d x ^ 2 ≤ ∫ (x : ℝ) in a..b, (b - a) ^ 2 / 8 * d x ^ 2 - (u x - u ((a + b) / 2)) ^ 2
  rw [intervalIntegral.integral_sub (by iI) (by iI)] at this; /-> this : … ≤ (∫ (x : ℝ) in a..b, (b - a) ^ 2 / 8 * d x ^ 2) - ∫ (x : ℝ) in a..b, (u x - u ((a + b) / 2)) ^ 2 -/ simpa using this
lemma good {a b C L R B : ℝ} {w F X l : ℝ → ℝ} (h : a<b) (cw : Continuous w) (cl : Continuous l) (pw : ∀ x, a<x → 0<w x) (dF : ∀ x, HasDerivAt F (w x) x) (Fa : F a=0) (Fb : F b=1) (dX : ∀ x, HasDerivAt X (w x*l x) x) (Xa : X a=0) (Xb : X b=0) (p1 p2 q1 q2 : ℝ)
    (hp : R^2*(p1*(b-a)^2/2+p2*(b-a)^3/3)=R) (hq : L^2*(q1*(b-a)^2/2+q2*(b-a)^3/3)=L)
    (H : ∀ x, a<x → x<b → 0≤F x ∧ F x≤1 ∧ |X x|≤B*w x ∧ F x/w x ≤ p1*(x-a)+p2*(x-a)^2 ∧ L^2*((1-F x)/w x) ≤ L^2*(q1*(b-x)+q2*(b-x)^2))
    (P : ∀ u d : ℝ → ℝ, (∀ x, HasDerivAt u (d x) x) → Continuous d → ∃ c, ∫ x in a..b, w x*(u x-c)^2 ≤ C*∫ x in a..b, w x*d x^2) : Cp (wm a b w) ∧ Good (wm a b w) a b C L R B l := by
  have cp := wmc h cw pw (by rw [intervalIntegral.integral_eq_sub_of_hasDerivAt (fun x _ => dF x) (by iI), Fa, Fb, sub_zero])
  --> cp : Cp (wm a b w)
  refine ⟨cp, fun u d hd cd => ?_⟩
  --> u d : ℝ → ℝ;  hd : ∀ (x : ℝ), HasDerivAt u (d x) x;  cd : Continuous d
  --> ⊢ Vr (wm a b w) u ≤ ∫ (x : ℝ), C * d x ^ 2 ∂wm a b w ∧ L * (∫ (x : ℝ), u x ∂wm a b w - u a) ^ 2 + R * (∫ (x : ℝ), u x ∂wm a b w - u b) ^ 2 ≤ ∫ (x : ℝ), d x ^ 2 ∂wm a b w ∧ ∀ (v t : ℝ), 0 < t → 0 ≤ ∫ (x : ℝ), v * l x * u x ^ 2 + |v| * B * (t * u x ^ 2 + d x ^ 2 / t) ∂wm a b w
  have cu := dco hd
  --> cu : Continuous u
  have e := wmi h cw pw
  --> e : ∀ (f : ℝ → ℝ), ∫ (x : ℝ), f x ∂wm a b w = ∫ (x : ℝ) in a..b, w x * f x
  refine ⟨?_, ?_, fun v t ht => ?_⟩
  --> ⊢ Vr (wm a b w) u ≤ ∫ (x : ℝ), C * d x ^ 2 ∂wm a b w
  · obtain ⟨c,k⟩ := P u d hd cd
    --> c : ℝ;  k : ∫ (x : ℝ) in a..b, w x * (u x - c) ^ 2 ≤ C * ∫ (x : ℝ) in a..b, w x * d x ^ 2
    rw [← e, ← e, isc cu] at k; rw [Vr, integral_const_mul]; /-> k : ∫ (x : ℝ), u x ^ 2 ∂wm a b w - (∫ (x : ℝ), u x ∂wm a b w) ^ 2 + (∫ (x : ℝ), u x ∂wm a b w - c) ^ 2 ≤ C * ∫ (x : ℝ), d x ^ 2 ∂wm a b w  ⊢ ∫ (x : ℝ), u x ^ 2 ∂wm a b w - (∫ (x : ℝ), u x ∂wm a b w) ^ 2 ≤ C * ∫ (a : ℝ), d a ^ 2 ∂wm a b w -/ exact (le_add_of_nonneg_right (sq_nonneg _)).trans k
  --> ⊢ L * (∫ (x : ℝ), u x ∂wm a b w - u a) ^ 2 + R * (∫ (x : ℝ), u x ∂wm a b w - u b) ^ 2 ≤ ∫ (x : ℝ), d x ^ 2 ∂wm a b w
  · simp only [e]
    --> ⊢ L * ((∫ (x : ℝ) in a..b, w x * u x) - u a) ^ 2 + R * ((∫ (x : ℝ) in a..b, w x * u x) - u b) ^ 2 ≤ ∫ (x : ℝ) in a..b, w x * d x ^ 2
    obtain ⟨s,hs⟩ : ∃ s, s=u b-∫ x in a..b, w x*u x := ⟨_,rfl⟩
    obtain ⟨t,ht⟩ : ∃ t, t=(∫ x in a..b, w x*u x)-u a := ⟨_,rfl⟩
    have A (x : ℝ) := (hasDerivAt_id' x).sub_const a
    --> A : ∀ (x : ℝ), HasDerivAt (fun x => x - a) 1 x
    have B (x : ℝ) := (hasDerivAt_id' x).const_sub b
    --> H : ∀ (x : ℝ), a < x → x < b → 0 ≤ F x ∧ F x ≤ 1 ∧ |X x| ≤ B✝ * w x ∧ …
    --> B : ∀ (x : ℝ), HasDerivAt (fun x => b - x) (-1) x
    have := ftc (g := fun x => w x*d x^2+2*(R*s-L*t)*(w x*u x)) h.le (fun x => ((((((dF x).const_mul (2*(R*s-L*t))).add_const (2*L*t)).fun_mul (hd x)).fun_sub (((((A x).fun_pow 2).const_mul (p1/2)).fun_add (((A x).fun_pow 3).const_mul (p2/3))).const_mul ((R*s)^2))).fun_add (((((B x).fun_pow 2).const_mul (q1/2)).fun_add (((B x).fun_pow 3).const_mul (q2/3))).const_mul ((L*t)^2)))) (by fun_prop) fun x xa xb => by
      --> x : ℝ;  xa : a < x;  xb : x < b
      --> ⊢ 2 * (R * s - L * t) * w x * u x + (2 * (R * s - L * t) * F x + 2 * L * t) * d x - (R * s) ^ 2 * (p1 / 2 * (↑2 * (x - a) ^ (2 - 1) * 1) + p2 / 3 * (↑3 * (x - a) ^ (3 - 1) * 1)) + (L * t) ^ 2 * (q1 / 2 * (↑2 * (b - x) ^ (2 - 1) * -1) + q2 / 3 * (↑3 * (b - x) ^ (3 - 1) * -1)) ≤ w x * d x ^ 2 + 2 * (R * s - L * t) * (w x * u x)
      obtain ⟨f0,f1,_,h1,h2⟩ := H x xa xb
      --> f0 : 0 ≤ F x;  f1 : F x ≤ 1;  left✝ : |X x| ≤ B✝ * w x
      --> h1 : F x / w x ≤ p1 * (x - a) + p2 * (x - a) ^ 2
      --> h2 : L ^ 2 * ((1 - F x) / w x) ≤ L ^ 2 * (q1 * (b - x) + q2 * (b - x) ^ 2)
      have p := pw x xa
      --> p : 0 < w x
      have am (y : ℝ) : 2*y*d x ≤ w x*d x^2+y^2/w x := by rw [← sub_le_iff_le_add', le_div_iff₀ p]; /-> ⊢ (2 * y * d x - w x * d x ^ 2) * w x ≤ y ^ 2 -/ linear_combination sq_nonneg (y-w x*d x)
      norm_num
      --> ⊢ … - (R * s) ^ 2 * (p1 / 2 * (2 * (x - a)) + p2 / 3 * (3 * (x - a) ^ 2)) + (L * t) ^ 2 * (-(q1 / 2 * (2 * (b - x))) + -(q2 / 3 * (3 * (b - x) ^ 2))) ≤ …
      linear_combination mul_le_mul_of_nonneg_left (am (R*s)) f0+mul_le_mul_of_nonneg_left (am (L*t)) (sub_nonneg.2 f1)+(R*s)^2*h1+t^2*h2
    --> this : (2 * (R * s - L * t) * F b + 2 * L * t) * u b - (R * s) ^ 2 * (p1 / 2 * (b - a) ^ 2 + p2 / 3 * (b - a) ^ 3) + (L * t) ^ 2 * (q1 / 2 * (b - b) ^ 2 + q2 / 3 * (b - b) ^ 3) - ((2 * (R * s - L * t) * F a + 2 * L * t) * u a - (R * s) ^ 2 * (p1 / 2 * (a - a) ^ 2 + p2 / 3 * (a - a) ^ 3) + (L * t) ^ 2 * (q1 / 2 * (b - a) ^ 2 + q2 / 3 * (b - a) ^ 3)) ≤ ∫ (x : ℝ) in a..b, w x * d x ^ 2 + 2 * (R * s - L * t) * (w x * u x)
    rw [intervalIntegral.integral_add (by iI) (by iI), intervalIntegral.integral_const_mul] at this
    --> this : … ≤ (∫ (x : ℝ) in a..b, w x * d x ^ 2) + 2 * (R * s - L * t) * ∫ (x : ℝ) in a..b, w x * u x
    simp only [Fa,Fb] at this
    --> this : (2 * (R * s - L * t) * 1 + 2 * L * t) * u b - … + … - ((2 * (R * s - L * t) * 0 + 2 * L * t) * u a - … + …) ≤ …
    linear_combination (norm := skip) this+s^2*hp+t^2*hq
    rw [hs,ht]; apply le_of_eq; ring
  --> v t : ℝ;  ht : 0 < t
  · rw [e]; refine le_trans (by simp [Xa,Xb]) (ftc h.le (fun x => ((dX x).fun_mul ((hd x).fun_pow 2)).const_mul v) (by fun_prop) fun x xa xb => ?_)
    --> x : ℝ;  xa : a < x;  xb : x < b
    --> ⊢ v * (w x * l x * u x ^ 2 + X x * (↑2 * u x ^ (2 - 1) * d x)) ≤ w x * (v * l x * u x ^ 2 + …)
    have k := (H x xa xb).2.2.1
    --> k : |X x| ≤ B * w x
    have am : |2*u x*d x| ≤ t*u x^2+d x^2/t := by
      rw [abs_le']; /-> ⊢ 2 * u x * d x ≤ t * u x ^ 2 + d x ^ 2 / t ∧ -(2 * u x * d x) ≤ t * u x ^ 2 + d x ^ 2 / t -/ constructor <;> rw [← sub_le_iff_le_add', le_div_iff₀ ht] <;> nlinarith only [sq_nonneg (t*u x-d x), sq_nonneg (t*u x+d x)]
    have := le_abs_self (v*(X x*(2*u x*d x)))
    --> this : v * (X x * (2 * u x * d x)) ≤ |v * (X x * (2 * u x * d x))|
    rw [abs_mul, abs_mul] at this
    --> this : v * (X x * (2 * u x * d x)) ≤ |v| * (|X x| * |2 * u x * d x|)
    norm_num; /-> ⊢ v * (w x * l x * u x ^ 2 + X x * (2 * u x * d x)) ≤ … -/ linear_combination this+|v| *mul_le_mul k am (abs_nonneg _) ((abs_nonneg _).trans k)
def mz (a b : ℝ) := wm a b fun _ => 1/(b-a)
def mr (a b : ℝ) := wm a b fun x => x/((b^2-a^2)/2)
lemma goodz {a b : ℝ} (h : a<b) : Cp (mz a b) ∧ Good (mz a b) a b ((b-a)^2/8) (2/(b-a)^2) (2/(b-a)^2) ((b-a)^2/8) (fun x => x-(a+b)/2) := by
  have p := sub_pos.2 h
  --> p : 0 < b - a
  refine good (F := fun x => (x-a)/(b-a)) (X := fun x => (x-a)*(x-b)/2*(1/(b-a))) h (by fun_prop) (by fun_prop) (fun _ _ => by positivity) (fun x => ((hasDerivAt_id' x).sub_const a).div_const _) (by simp) (div_self p.ne') (fun x => (((((hasDerivAt_id' x).sub_const a).fun_mul ((hasDerivAt_id' x).sub_const b)).div_const _).mul_const _).congr_deriv (by ring)) (by simp) (by simp) 1 0 1 0 (by field_simp; ring) (by field_simp; ring) (fun x xa xb => ⟨div_nonneg (by linarith) p.le, (div_le_one p).2 (by linarith), ?_, le_of_eq (by field_simp; ring), le_of_eq (by field_simp; ring)⟩) fun u d hd cd => ⟨u ((a+b)/2), ?_⟩
  --> x : ℝ;  xa : a < x;  xb : x < b
  --> ⊢ |(x - a) * (x - b) / 2 * (1 / (b - a))| ≤ (b - a) ^ 2 / 8 * (1 / (b - a))
  · rw [abs_mul, abs_of_pos (one_div_pos.2 p)]; gcongr ?_*_; rw [abs_le]; /-> ⊢ -((b - a) ^ 2 / 8) ≤ (x - a) * (x - b) / 2 ∧ (x - a) * (x - b) / 2 ≤ (b - a) ^ 2 / 8 -/ constructor <;> nlinarith [sq_nonneg (2*x-a-b)]
  --> u d : ℝ → ℝ;  hd : ∀ (x : ℝ), HasDerivAt u (d x) x;  cd : Continuous d
  --> ⊢ ∫ (x : ℝ) in a..b, 1 / (b - a) * (u x - u ((a + b) / 2)) ^ 2 ≤ (b - a) ^ 2 / 8 * ∫ (x : ℝ) in a..b, 1 / (b - a) * d x ^ 2
  · simp only [intervalIntegral.integral_const_mul]; /-> ⊢ 1 / (b - a) * ∫ (x : ℝ) in a..b, (u x - u ((a + b) / 2)) ^ 2 ≤ (b - a) ^ 2 / 8 * (1 / (b - a) * ∫ (x : ℝ) in a..b, d x ^ 2) -/ linear_combination 1/(b-a)*poin h hd cd
lemma KRp {a b : ℝ} (a0 : 0≤a) (h : a<b) : 0<(b-a)^2-(b-a)^3/(3*b) := by
  have p := sub_pos.2 h; have q := a0.trans_lt h
  --> p : 0 < b - a;  q : 0 < b
  rw [show (b-a)^2-(b-a)^3/(3*b) = (b-a)^2*(2*b+a)/(3*b) by field_simp; ring]; /-> ⊢ 0 < (b - a) ^ 2 * (2 * b + a) / (3 * b) -/ positivity
lemma goodr {a b : ℝ} (a0 : 0≤a) (h : a<b) : Cp (mr a b) ∧ Good (mr a b) a b (Cr a b) (KL a b) (KR a b) ((b-a)^2*b/4) (fun x => x^2-(a^2+b^2)/2) := by
  have p := sub_pos.2 h; have b0 := a0.trans_lt h
  --> p : 0 < b - a;  b0 : 0 < b
  have q : 0<b^2-a^2 := by nlinarith
  have kk (y z : ℝ) (e : z=y/2) : (2/y)^2*z=2/y := by subst e; by_cases h : y=0; simp [h]; /-> h : ¬y = 0  ⊢ (2 / y) ^ 2 * (y / 2) = 2 / y -/ field_simp
  refine good (F := fun x => (x^2-a^2)/(b^2-a^2)) (X := fun x => (x^2-a^2)*(x^2-b^2)/(2*(b^2-a^2))) h (by fun_prop) (by fun_prop) (fun x k => by have := a0.trans_lt k; positivity) (fun x => (((hasDerivAt_pow 2 x).sub_const _).div_const _).congr_deriv (by norm_num; field_simp)) (by simp) (div_self q.ne') (fun x => ((((hasDerivAt_pow 2 x).sub_const _).fun_mul ((hasDerivAt_pow 2 x).sub_const _)).div_const _).congr_deriv (by norm_num; field_simp; ring)) (by simp) (by simp) 1 (-1/(2*b)) 1 (1/(2*a)) (kk _ _ (by ring)) (by unfold KL; split_ifs; simp; exact kk _ _ (by ring)) (fun x xa xb => ?_) fun u d hd cd => ?_
  --> x : ℝ;  xa : a < x;  xb : x < b  ⊢ (long)
  · have x0 := a0.trans_lt xa; have s := sub_pos.2 xa; have t := sub_pos.2 xb
    --> x0 : 0 < x;  s : 0 < x - a;  t : 0 < b - x  ⊢ (long)
    refine ⟨div_nonneg (by nlinarith) q.le, (div_le_one q).2 (by nlinarith), ?_, ?_, ?_⟩
    --> ⊢ |(x ^ 2 - a ^ 2) * (x ^ 2 - b ^ 2) / (2 * (b ^ 2 - a ^ 2))| ≤ (b - a) ^ 2 * b / 4 * (x / ((b ^ 2 - a ^ 2) / 2))
    · rw [show (x^2-a^2)*(x^2-b^2) = -((x-a)*(b-x)*(x+a)*(x+b)) by ring, neg_div, abs_neg, abs_of_pos (by positivity)]
      --> ⊢ (x - a) * (b - x) * (x + a) * (x + b) / (2 * (b ^ 2 - a ^ 2)) ≤ …
      calc _ ≤ (b-a)^2/4*(2*x)*(2*b)/(2*(b^2-a^2)) := by gcongr ?_*?_*?_/_ <;> linarith [sq_nonneg (2*x-a-b)]
           _ = _ := by field_simp
    --> ⊢ (x ^ 2 - a ^ 2) / (b ^ 2 - a ^ 2) / (x / ((b ^ 2 - a ^ 2) / 2)) ≤ 1 * (x - a) + -1 / (2 * b) * (x - a) ^ 2
    · rw [← sub_nonneg]; /-> ⊢ 0 ≤ 1 * (x - a) + -1 / (2 * b) * (x - a) ^ 2 - (x ^ 2 - a ^ 2) / (b ^ 2 - a ^ 2) / (x / ((b ^ 2 - a ^ 2) / 2)) -/ refine le_of_le_of_eq (b := (x-a)^2*(b-x)/(2*b*x)) (by positivity) (by field_simp; /-> ⊢ (x - a) ^ 2 * (b - x) = x * (x - a) * (b * 2 + -(x - a)) - b * (x ^ 2 - a ^ 2) -/ ring)
    --> ⊢ KL a b ^ 2 * ((1 - (x ^ 2 - a ^ 2) / (b ^ 2 - a ^ 2)) / (x / ((b ^ 2 - a ^ 2) / 2))) ≤ KL a b ^ 2 * (1 * (b - x) + 1 / (2 * a) * (b - x) ^ 2)
    · by_cases z : a=0
      --> z : a = 0
      · simp [KL,z]
      --> z : ¬a = 0
      gcongr _*?_
      --> ⊢ … / (x / ((b ^ 2 - a ^ 2) / 2)) ≤ 1 * (b - x) + 1 / (2 * a) * (b - x) ^ 2
      rw [← sub_nonneg]; /-> ⊢ 0 ≤ … - (1 - (x ^ 2 - a ^ 2) / (b ^ 2 - a ^ 2)) / (x / ((b ^ 2 - a ^ 2) / 2)) -/ refine le_of_le_of_eq (b := (x-a)*(b-x)^2/(2*a*x)) (by positivity) (by field_simp; /-> ⊢ (x - a) * (b - x) ^ 2 = x * (b - x) * (a * 2 + (b - x)) - a * (b ^ 2 - a ^ 2 - (x ^ 2 - a ^ 2)) -/ ring)
  --> u d : ℝ → ℝ;  hd : ∀ (x : ℝ), HasDerivAt u (d x) x;  cd : Continuous d
  --> ⊢ ∃ c, ∫ (x : ℝ) in a..b, x / ((b ^ 2 - a ^ 2) / 2) * (u x - c) ^ 2 ≤ Cr a b * ∫ (x : ℝ) in a..b, x / ((b ^ 2 - a ^ 2) / 2) * d x ^ 2
  have cu := dco hd
  --> cu : Continuous u
  suffices ∃ c, ∫ x in a..b, x*(u x-c)^2 ≤ Cr a b*∫ x in a..b, x*d x^2 by
    --> this : ∃ c, ∫ (x : ℝ) in a..b, x * (u x - c) ^ 2 ≤ Cr a b * ∫ (x : ℝ) in a..b, x * d x ^ 2
    obtain ⟨c,k⟩ := this; use c; simp only [div_mul_eq_mul_div, intervalIntegral.integral_div]; rw [← mul_div_assoc]; /-> c : ℝ;  k : ∫ (x : ℝ) in a..b, x * (u x - c) ^ 2 ≤ Cr a b * ∫ (x : ℝ) in a..b, x * d x ^ 2  ⊢ (∫ (x : ℝ) in a..b, x * (u x - c) ^ 2) / ((b ^ 2 - a ^ 2) / 2) ≤ (Cr a b * ∫ (x : ℝ) in a..b, x * d x ^ 2) / ((b ^ 2 - a ^ 2) / 2) -/ gcongr
  unfold Cr; split_ifs with z
  --> z : a = 0  ⊢ ∃ c, ∫ (x : ℝ) in a..b, x * (u x - c) ^ 2 ≤ b ^ 2 * ∫ (x : ℝ) in a..b, x * d x ^ 2
  · use u b
    --> ⊢ ∫ (x : ℝ) in a..b, x * (u x - u b) ^ 2 ≤ b ^ 2 * ∫ (x : ℝ) in a..b, x * d x ^ 2
    have := ftc (g := fun x => b^2*(x*d x^2)-x*(u x-u b)^2) h.le (fun x => ((hasDerivAt_pow 2 x).fun_mul (((hd x).sub_const (u b)).fun_pow 2)).const_mul (-1)) (by fun_prop) fun x xa xb => by
      --> x : ℝ;  xa : a < x;  xb : x < b
      --> ⊢ -1 * (↑2 * x ^ (2 - 1) * (u x - u b) ^ 2 + x ^ 2 * (↑2 * (u x - u b) ^ (2 - 1) * d x)) ≤ b ^ 2 * (x * d x ^ 2) - x * (u x - u b) ^ 2
      have x0 := a0.trans_lt xa
      --> x0 : 0 < x
      have : x^2≤b^2 := by gcongr
      norm_num; /-> ⊢ -(x ^ 2 * (2 * (u x - u b) * d x)) ≤ b ^ 2 * (x * d x ^ 2) - x * (u x - u b) ^ 2 + 2 * x * (u x - u b) ^ 2 -/ linear_combination x*d x^2*this+x*sq_nonneg (u x-u b+x*d x)
    --> this : -1 * (b ^ 2 * (u b - u b) ^ 2) - -1 * (a ^ 2 * (u a - u b) ^ 2) ≤ ∫ (x : ℝ) in a..b, b ^ 2 * (x * d x ^ 2) - x * (u x - u b) ^ 2
    rw [intervalIntegral.integral_sub (by iI) (by iI)] at this; /-> this : … ≤ (∫ (x : ℝ) in a..b, b ^ 2 * (x * d x ^ 2)) - ∫ (x : ℝ) in a..b, x * (u x - u b) ^ 2 -/ simpa [z] using this
  --> z : ¬a = 0
  --> ⊢ ∃ c, ∫ (x : ℝ) in a..b, x * (u x - c) ^ 2 ≤ (b - a) ^ 2 / 8 * b / a * ∫ (x : ℝ) in a..b, x * d x ^ 2
  · use u ((a+b)/2)
    --> ⊢ ∫ (x : ℝ) in a..b, x * (u x - u ((a + b) / 2)) ^ 2 ≤ (b - a) ^ 2 / 8 * b / a * ∫ (x : ℝ) in a..b, x * d x ^ 2
    have A : ∫ x in a..b, x*(u x-u ((a+b)/2))^2 ≤ ∫ x in a..b, b*(u x-u ((a+b)/2))^2 := intervalIntegral.integral_mono_on h.le (by iI) (by iI) fun x k => mul_le_mul_of_nonneg_right k.2 (sq_nonneg _)
    have B : ∫ x in a..b, a*d x^2 ≤ ∫ x in a..b, x*d x^2 := intervalIntegral.integral_mono_on h.le (by iI) (by iI) fun x k => mul_le_mul_of_nonneg_right k.1 (sq_nonneg _)
    rw [intervalIntegral.integral_const_mul] at A B
    --> A : ∫ (x : ℝ) in a..b, x * (u x - u ((a + b) / 2)) ^ 2 ≤ b * ∫ (x : ℝ) in a..b, (u x - u ((a + b) / 2)) ^ 2
    --> B : a * ∫ (x : ℝ) in a..b, d x ^ 2 ≤ ∫ (x : ℝ) in a..b, x * d x ^ 2
    grw [A, ← B, poin h hd cd]; apply le_of_eq; /-> ⊢ b * ((b - a) ^ 2 / 8 * ∫ (x : ℝ) in a..b, d x ^ 2) = (b - a) ^ 2 / 8 * b / a * (a * ∫ (x : ℝ) in a..b, d x ^ 2) -/ field_simp
abbrev P3 := ℝ × ℝ × ℝ
lemma dir {m : Measure ℝ} {n : Measure (ℝ × ℝ)} {M : Measure P3} [hm : Cp m] [hn : Cp n] {a b C L R B l} (g : Good m a b C L R B l) (L0 : 0≤L) (R0 : 0≤R) (e : (ℝ × ℝ) × ℝ → P3) (ce : Continuous e) (me : MeasurePreserving e (n.prod m) M) {u d l' : P3 → ℝ} (cu : Continuous u) (cd : Continuous d) (cl : Continuous l') (el : ∀ p, l' (e p)=l p.2) (hd : ∀ y x, HasDerivAt (fun x => u (e (y,x))) (d (e (y,x))) x) :
    L*(∫ x, u x ∂M-∫ y, u (e (y,a)) ∂n)^2+R*(∫ x, u x ∂M-∫ y, u (e (y,b)) ∂n)^2 ≤ ∫ x, d x^2 ∂M ∧ ∀ v t : ℝ, 0<t → 0 ≤ ∫ x, v*l' x*u x^2+|v| *B*(t*u x^2+d x^2/t) ∂M := by
  have := hm.pr; have := hn.pr
  --> this✝ : IsProbabilityMeasure m;  this : IsProbabilityMeasure n
  have E {f : P3 → ℝ} (c : Continuous f) : ∫ x, f x ∂M = ∫ y, ∫ x, f (e (y,x)) ∂m ∂n := by
    rw [← me.map_eq, integral_map me.aemeasurable c.aestronglyMeasurable, integral_prod]; /-> ⊢ Integrable (fun x => f (e x)) (n.prod m) -/ cI
  have k y := g _ _ (hd y) (by fun_prop)
  --> k : ∀ (y : ℝ × ℝ), (Vr m fun x => u (e (y, x))) ≤ ∫ (x : ℝ), C * d (e (y, x)) ^ 2 ∂m ∧ L * (∫ (x : ℝ), u (e (y, x)) ∂m - u (e (y, a))) ^ 2 + R * (∫ (x : ℝ), u (e (y, x)) ∂m - u (e (y, b))) ^ 2 ≤ ∫ (x : ℝ), d (e (y, x)) ^ 2 ∂m ∧ ∀ (v t : ℝ), 0 < t → 0 ≤ ∫ (x : ℝ), v * l x * u (e (y, x)) ^ 2 + |v| * B * (t * u (e (y, x)) ^ 2 + d (e (y, x)) ^ 2 / t) ∂m
  refine ⟨?_, fun v t ht => ?_⟩
  --> ⊢ L * (∫ (x : P3), u x ∂M - ∫ (y : ℝ × ℝ), u (e (y, a)) ∂n) ^ 2 + R * (∫ (x : P3), u x ∂M - ∫ (y : ℝ × ℝ), u (e (y, b)) ∂n) ^ 2 ≤ ∫ (x : P3), d x ^ 2 ∂M
  · have c1 : Continuous fun y => ∫ x, u (e (y,x)) ∂m := cpar (cu.comp ce)
    have c2 : Continuous fun y => ∫ x, d (e (y,x))^2 ∂m := cpar ((cd.comp ce).fun_pow 2)
    have c3 (a : ℝ) := c1.fun_sub (g := fun y => u (e (y,a))) (by fun_prop)
    --> c3 : ∀ (a : ℝ), Continuous fun i => ∫ (x : ℝ), u (e (i, x)) ∂m - u (e (i, a))
    rw [E cu, E (cd.fun_pow 2), ← integral_sub (ci c1) (by cI), ← integral_sub (ci c1) (by cI)]
    --> ⊢ L * (∫ (a_1 : ℝ × ℝ), ∫ (x : ℝ), u (e (a_1, x)) ∂m - u (e (a_1, a)) ∂n) ^ 2 + R * (∫ (a : ℝ × ℝ), ∫ (x : ℝ), u (e (a, x)) ∂m - u (e (a, b)) ∂n) ^ 2 ≤ ∫ (y : ℝ × ℝ), ∫ (x : ℝ), d (e (y, x)) ^ 2 ∂m ∂n
    grw [jen (c3 a), jen (c3 b)]
    --> ⊢ L * ∫ (x : ℝ × ℝ), (∫ (x_1 : ℝ), u (e (x, x_1)) ∂m - u (e (x, a))) ^ 2 ∂n + R * ∫ (x : ℝ × ℝ), (∫ (x_1 : ℝ), u (e (x, x_1)) ∂m - u (e (x, b))) ^ 2 ∂n ≤ …
    have i (a L : ℝ) := (ci (m := n) ((c3 a).fun_pow 2)).const_mul L
    --> i : ∀ (a L : ℝ), Integrable (fun x => L * (∫ (x_1 : ℝ), u (e (x, x_1)) ∂m - u (e (x, a))) ^ 2) n
    rw [← integral_const_mul, ← integral_const_mul, ← integral_add (i _ _) (i _ _)]
    --> ⊢ ∫ (a_1 : ℝ × ℝ), L * (∫ (x : ℝ), u (e (a_1, x)) ∂m - u (e (a_1, a))) ^ 2 + R * (∫ (x : ℝ), u (e (a_1, x)) ∂m - u (e (a_1, b))) ^ 2 ∂n ≤ …
    exact integral_mono ((i _ _).add (i _ _)) (ci c2) fun y => (k y).2.1
  --> v t : ℝ;  ht : 0 < t
  · rw [E (by fun_prop)]; simp only [el]; /-> ⊢ 0 ≤ ∫ (y : ℝ × ℝ), ∫ (x : ℝ), v * l x * u (e (y, x)) ^ 2 + |v| * B * (t * u (e (y, x)) ^ 2 + d (e (y, x)) ^ 2 / t) ∂m ∂n -/ exact integral_nonneg fun y => (k y).2.2 v t ht
lemma invI {a b : ℝ} (a0 : 0≤a) (h : a<b) : Integrable (fun x => 1/x) (mr a b) := by
  have q : 0<b^2-a^2 := by nlinarith
  rw [mr, wm, integrable_withDensity_iff (by fun_prop) (by simp)]
  --> ⊢ Integrable (fun x => 1 / x * (ENNReal.ofReal (x / ((b ^ 2 - a ^ 2) / 2))).toReal) (volume.restrict (Set.Ioc a b))
  refine (integrable_const (2/(b^2-a^2))).congr ((ae_restrict_mem measurableSet_Ioc).mono fun x k => ?_)
  --> x : ℝ;  k : x ∈ Set.Ioc a b
  --> ⊢ (fun x => 2 / (b ^ 2 - a ^ 2)) x = (fun x => 1 / x * (ENNReal.ofReal (x / ((b ^ 2 - a ^ 2) / 2))).toReal) x
  have := a0.trans_lt k.1
  --> this : 0 < x
  dsimp only; rw [ENNReal.toReal_ofReal (by positivity)]; /-> ⊢ 2 / (b ^ 2 - a ^ 2) = 1 / x * (x / ((b ^ 2 - a ^ 2) / 2)) -/ field_simp
lemma sing {a b : ℝ} (a0 : 0≤a) (h : a<b) {u d : ℝ → ℝ} (hd : ∀ x, HasDerivAt u (d x) x) (cd : Continuous d) : 0 ≤ ∫ x, Sr a b*u x^2+b*d x^2-1/x*u x^2 ∂mr a b := by
  have cu := dco hd; have b0 := a0.trans_lt h
  --> cu : Continuous u;  b0 : 0 < b
  unfold Sr; split_ifs with z
  --> z : a = 0  ⊢ 0 ≤ ∫ (x : ℝ), 3 / b * u x ^ 2 + b * d x ^ 2 - 1 / x * u x ^ 2 ∂mr a b
  · subst z
    --> a0 : 0 ≤ 0;  h : 0 < b  ⊢ 0 ≤ ∫ (x : ℝ), 3 / b * u x ^ 2 + b * d x ^ 2 - 1 / x * u x ^ 2 ∂mr 0 b
    rw [mr, wmi h (by fun_prop) (fun x k => by norm_num; positivity), intervalIntegral.integral_congr_ae (g := fun x => 2/b^3*(3*x*u x^2+b^2*x*d x^2-b*u x^2)) ((Measure.ae_ne volume 0).mono fun x k _ => by norm_num; field_simp), intervalIntegral.integral_const_mul]
    --> ⊢ 0 ≤ 2 / b ^ 3 * ∫ (x : ℝ) in 0..b, 3 * x * u x ^ 2 + b ^ 2 * x * d x ^ 2 - b * u x ^ 2
    refine mul_nonneg (by positivity) (le_trans (by simp) (ftc h.le (fun x => ((hasDerivAt_id' x).fun_mul ((hasDerivAt_id' x).sub_const b)).fun_mul ((hd x).fun_pow 2)) (by fun_prop) fun x xa xb => ?_))
    --> x : ℝ;  xa : 0 < x;  xb : x < b
    --> ⊢ (1 * (x - b) + x * 1) * u x ^ 2 + x * (x - b) * (↑2 * u x ^ (2 - 1) * d x) ≤ …
    have : (x-b)^2≤b^2 := by nlinarith
    norm_num; /-> ⊢ (x - b + x) * u x ^ 2 + x * (x - b) * (2 * u x * d x) ≤ 3 * x * u x ^ 2 + b ^ 2 * x * d x ^ 2 - b * u x ^ 2 -/ linear_combination x*d x^2*this+x*sq_nonneg (u x-(x-b)*d x)
  --> z : ¬a = 0  ⊢ 0 ≤ ∫ (x : ℝ), 1 / a * u x ^ 2 + b * d x ^ 2 - 1 / x * u x ^ 2 ∂mr a b
  · refine integral_nonneg_of_ae ((wma _ _ _).mono fun x k => ?_)
    --> x : ℝ;  k : x ∈ Set.Ioc a b  ⊢ 0 x ≤ (fun x => 1 / a * u x ^ 2 + b * d x ^ 2 - 1 / x * u x ^ 2) x
    have := one_div_le_one_div_of_le (by positivity) k.1.le
    --> this : 1 / x ≤ 1 / a
    simp only [Pi.zero_apply]; /-> ⊢ 0 ≤ 1 / a * u x ^ 2 + b * d x ^ 2 - 1 / x * u x ^ 2 -/ linear_combination u x^2*this+b*sq_nonneg (d x)
def QF (n : ℕ) (m : ℕ → ℕ → ℝ) (v : ℕ → ℝ) := ∑ i ∈ range n, ∑ j ∈ range n, v i*m i j*v j
lemma psdQ {n m} (h : psd n m) (v) : 0≤QF n m v := h v
lemma Qadd (n) (a b : ℕ → ℕ → ℝ) (v) : QF n (fun i j => a i j+b i j) v = QF n a v+QF n b v := by simp [QF, mul_add, add_mul, sum_add_distrib]
lemma Qsub (n) (a b : ℕ → ℕ → ℝ) (v) : QF n (fun i j => a i j-b i j) v = QF n a v-QF n b v := by simp [QF, mul_sub, sub_mul]
lemma Qmul (n c) (a : ℕ → ℕ → ℝ) (v) : QF n (fun i j => c*a i j) v = c*QF n a v := by simp only [QF, mul_sum]; congr! 2; ring
lemma Qsum (n m) (a : ℕ → ℕ → ℕ → ℝ) (v) : QF n (fun i j => ∑ k ∈ range m, a k i j) v = ∑ k ∈ range m, QF n (a k) v := by
  simp only [QF, mul_sum, sum_mul]; symm; rw [sum_comm]; exact sum_congr rfl fun _ _ => sum_comm
lemma Qone (n) (a b v : ℕ → ℝ) : QF n (fun i j => a i*b j) v = (∑ i ∈ range n, a i*v i)*∑ i ∈ range n, b i*v i := by rw [QF, sum_mul_sum]; congr! 2; ring
lemma Qdg (n) (a v : ℕ → ℝ) : QF n (fun i j => a i*dl j i) v = ∑ i ∈ range n, a i*v i^2 := sum_congr rfl fun i h => by simp [dl, mem_range.1 h]; /-> ⊢ v i * a i * v i = a i * v i ^ 2 -/ ring
lemma Qcg {n m} {v w : ℕ → ℝ} (h : ∀ i ∈ range n, v i=w i) : QF n m v=QF n m w := sum_congr rfl fun i a => sum_congr rfl fun j b => by rw [h i a, h j b]
lemma sdl {n k} (h : k<n) (v : ℕ → ℝ) : ∑ i ∈ range n, dl i k*v i=v k := by simp [dl,h]
lemma Qtri (d k v : ℕ → ℝ) (h : k 0=0) (n) : QF n (fun x y => (if y=x then d x+k x+k (x+1) else 0)-(if y+1=x then k x else 0)-(if x+1=y then k y else 0)) v = ∑ i ∈ range n, (d i*v i^2+k i*(v i-v (i-1))^2)+k n*v (n-1)^2 := by
  induction n with
  --> ⊢ QF 0 … v = ∑ i ∈ range 0, … + k 0 * v (0 - 1) ^ 2
  | zero => simp [QF,h]
  | succ n ih =>
    --> ih : QF n (fun x y => ((if y = x then d x + k x + k (x + 1) else 0) - if y + 1 = x then k x else 0) - if x + 1 = y then k y else 0) v = ∑ i ∈ range n, (d i * v i ^ 2 + k i * (v i - v (i - 1)) ^ 2) + k n * v (n - 1) ^ 2
    --> ⊢ QF (n + 1) … v = ∑ i ∈ range (n + 1), … + k (n + 1) * v (n + 1 - 1) ^ 2
    unfold QF at *
    --> ih : ∑ i ∈ range n, ∑ j ∈ range n, v i * … i j * v j = …
    --> ⊢ ∑ i ∈ range (n + 1), ∑ j ∈ range (n + 1), v i * … i j * v j = …
    simp only [sum_range_succ]; rw [sum_add_distrib, ih]
    rcases n with _|n
    --> ih : ∑ i ∈ range 0, ∑ j ∈ range 0, … = ∑ i ∈ range 0, … + k 0 * v (0 - 1) ^ 2  ⊢ (long)
    · simp [h]; /-> ⊢ v 0 * (d 0 + k 1) * v 0 = d 0 * v 0 ^ 2 + k 1 * v 0 ^ 2 -/ ring
    --> ih : ∑ i ∈ range (n + 1), ∑ j ∈ range (n + 1), … = ∑ i ∈ range (n + 1), … + k (n + 1) * v (n + 1 - 1) ^ 2
    --> ⊢ (long)
    rw [sum_eq_single_of_mem (f := fun x => v x*_*v (n+1)) n (by simp), sum_eq_single_of_mem (f := fun x => v (n+1)*_*v x) n (by simp)]
    · simp [show n+1+1≠n by omega]; /-> ⊢ … + k (n + 1) * v n ^ 2 + -(v n * k (n + 1) * v (n + 1)) + (-(v (n + 1) * k (n + 1) * v n) + v (n + 1) * (d (n + 1) + k (n + 1) + k (n + 1 + 1)) * v (n + 1)) = ∑ i ∈ range (n + 1), (d i * v i ^ 2 + k i * (v i - v (i - 1)) ^ 2) + (d (n + 1) * v (n + 1) ^ 2 + k (n + 1) * (v (n + 1) - v n) ^ 2) + k (n + 1 + 1) * v (n + 1) ^ 2 -/ ring
    --> ⊢ ∀ b ∈ range (n + 1), b ≠ n → v (n + 1) * (((if b = n + 1 then d (n + 1) + k (n + 1) + k (n + 1 + 1) else 0) - if b + 1 = n + 1 then k (n + 1) else 0) - if n + 1 + 1 = b then k b else 0) * v b = 0
    all_goals intro b hb ne; rw [mem_range] at hb; rw [if_neg (by omega), if_neg (by omega), if_neg (by omega)]; simp
lemma chain (n) (L R a f D : ℕ → ℝ) (h : ∀ i<n, 0≤L i ∧ 0<R i ∧ L i*(a i-f i)^2+R i*(a i-f (i+1))^2≤D i) : ∑ i ∈ range n, (if 0 < i then har (R (i-1)) (L i) else 0)*(a i-a (i-1))^2 ≤ ∑ i ∈ range n, D i := by
  rcases n with _|n
  --> h : ∀ i < 0, 0 ≤ L i ∧ 0 < R i ∧ L i * (a i - f i) ^ 2 + R i * (a i - f (i + 1)) ^ 2 ≤ D i
  --> ⊢ ∑ i ∈ range 0, (if 0 < i then har (R (i - 1)) (L i) else 0) * (a i - a (i - 1)) ^ 2 ≤ ∑ i ∈ range 0, D i
  · simp
  --> h : ∀ i < n + 1, 0 ≤ L i ∧ 0 < R i ∧ L i * (a i - f i) ^ 2 + R i * (a i - f (i + 1)) ^ 2 ≤ D i
  --> ⊢ ∑ i ∈ range (n + 1), … ≤ ∑ i ∈ range (n + 1), D i
  refine (le_add_of_nonneg_right (mul_nonneg (h n (by omega)).2.1.le (sq_nonneg (a n-f (n+1))))).trans ?_
  --> ⊢ … + R n * (a n - f (n + 1)) ^ 2 ≤ ∑ i ∈ range (n + 1), D i
  induction n with
  --> h : ∀ i < 0 + 1, 0 ≤ L i ∧ 0 < R i ∧ L i * (a i - f i) ^ 2 + R i * (a i - f (i + 1)) ^ 2 ≤ D i
  --> ⊢ ∑ i ∈ range (0 + 1), … + R 0 * (a 0 - f (0 + 1)) ^ 2 ≤ ∑ i ∈ range (0 + 1), D i
  | zero => obtain ⟨x,_,y⟩ := h 0 (by omega); simp; /-> x : 0 ≤ L 0;  left✝ : 0 < R 0;  y : L 0 * (a 0 - f 0) ^ 2 + R 0 * (a 0 - f (0 + 1)) ^ 2 ≤ D 0  ⊢ R 0 * (a 0 - f 1) ^ 2 ≤ D 0 -/ linarith [mul_nonneg x (sq_nonneg (a 0-f 0))]
  | succ n ih =>
    --> ih : (∀ i < n + 1, 0 ≤ L i ∧ 0 < R i ∧ L i * (a i - f i) ^ 2 + R i * (a i - f (i + 1)) ^ 2 ≤ D i) → ∑ i ∈ range (n + 1), (if 0 < i then har (R (i - 1)) (L i) else 0) * (a i - a (i - 1)) ^ 2 + R n * (a n - f (n + 1)) ^ 2 ≤ ∑ i ∈ range (n + 1), D i
    --> h : ∀ i < n + 1 + 1, 0 ≤ L i ∧ 0 < R i ∧ L i * (a i - f i) ^ 2 + R i * (a i - f (i + 1)) ^ 2 ≤ D i
    --> ⊢ ∑ i ∈ range (n + 1 + 1), … + R (n + 1) * (a (n + 1) - f (n + 1 + 1)) ^ 2 ≤ ∑ i ∈ range (n + 1 + 1), D i
    have I := ih fun i k => h i (by omega)
    --> I : ∑ i ∈ range (n + 1), (if 0 < i then har (R (i - 1)) (L i) else 0) * (a i - a (i - 1)) ^ 2 + R n * (a n - f (n + 1)) ^ 2 ≤ ∑ i ∈ range (n + 1), D i
    obtain ⟨x,_,y⟩ := h (n+1) (by omega); have z := (h n (by omega)).2.1
    --> x : 0 ≤ L (n + 1);  left✝ : 0 < R (n + 1)
    --> y : L (n + 1) * (a (n + 1) - f (n + 1)) ^ 2 + R (n + 1) * (a (n + 1) - f (n + 1 + 1)) ^ 2 ≤ D (n + 1)
    --> z : 0 < R n
    have : har (R n) (L (n+1))*(a (n+1)-a n)^2 ≤ R n*(a n-f (n+1))^2+L (n+1)*(a (n+1)-f (n+1))^2 := by
      rw [har, div_mul_eq_mul_div, div_le_iff₀ (by positivity)]; /-> ⊢ R n * L (n + 1) * (a (n + 1) - a n) ^ 2 ≤ (R n * (a n - f (n + 1)) ^ 2 + …) * (R n + L (n + 1)) -/ linear_combination sq_nonneg (R n*(a n-f (n+1))+L (n+1)*(a (n+1)-f (n+1)))
    rw [sum_range_succ _ (n+1), sum_range_succ _ (n+1), if_pos n.succ_pos, Nat.add_sub_cancel]; /-> ⊢ ∑ x ∈ range (n + 1), (if 0 < x then har (R (x - 1)) (L x) else 0) * (a x - a (x - 1)) ^ 2 + har (R n) (L (n + 1)) * (a (n + 1) - a n) ^ 2 + … ≤ ∑ x ∈ range (n + 1), D x + D (n + 1) -/ linarith
def sel (k : ℕ) : ℝ := if k<nd then 0 else 1
def Sli (p c j : ℕ) (a : ℕ → ℝ) := ∑ i ∈ range nr, (dg p c j i*a i^2+kr p j i*(a i-a (i-1))^2)
def HT (m : ℕ) (a : ℕ → ℝ) := ∑ l ∈ range na, hart m l*a l
lemma HTs (m a b) : HT m a-HT m b = HT m (fun l => a l-b l) := by simp [HT, mul_sub]
lemma rot (s t u : Finset ℕ) (f : ℕ → ℕ → ℕ → ℝ) : ∑ l ∈ s, ∑ j ∈ t, ∑ i ∈ u, f l j i = ∑ j ∈ t, ∑ i ∈ u, ∑ l ∈ s, f l j i := by rw [sum_comm]; exact sum_congr rfl fun _ _ => sum_comm
section
variable (F : Facts)
include F
lemma nap : 0<na := F.2.1.2.2.2
lemma omp : 0<om := by have := nap F; unfold om; /-> this : 0 < na  ⊢ 0 < 2 * Real.pi / ↑na -/ positivity
lemma omn : om*na=2*Real.pi := by have := nap F; unfold om; /-> this : 0 < na  ⊢ 2 * Real.pi / ↑na * ↑na = 2 * Real.pi -/ field_simp
lemma rlt {i} (h : i<nr) : rr i<rr (i+1) := F.2.1.2.1 i h
lemma zlt {i} (h : i<nz) : zz i<zz (i+1) := F.2.1.2.2.1 i h
lemma r0 {i} (h : i<nr) : 0≤rr i := by
  induction i with
  --> h : 0 < nr  ⊢ 0 ≤ rr 0
  | zero => exact F.2.1.1.ge
  --> n : ℕ;  ih : n < nr → 0 ≤ rr n;  h : n + 1 < nr  ⊢ 0 ≤ rr (n + 1)
  | succ n ih => exact (ih (by omega)).trans (rlt F (by omega)).le
lemma msp {i} (h : i<nr) : 0< ms i := by unfold ms; /-> ⊢ 0 < (rr (i + 1) ^ 2 - rr i ^ 2) / 2 -/ nlinarith [r0 F h, rlt F h]
lemma hzp {i} (h : i<nz) : 0<hz i := sub_pos.2 (zlt F h)
lemma KLR {i} (h : i<nr) : 0≤KL (rr i) (rr (i+1)) ∧ 0<KR (rr i) (rr (i+1)) := by
  have a := r0 F h; have := sub_pos.2 (rlt F h)
  --> a : 0 ≤ rr i;  this : 0 < rr (i + 1) - rr i
  exact ⟨by unfold KL; positivity, div_pos two_pos (KRp a (rlt F h))⟩
lemma pars (a) : ∑ m ∈ range na, HT m a^2 = ∑ l ∈ range na, a l^2 := by
  have n := nap F
  --> n : 0 < na
  have Z (k : ℤ) : ∑ m ∈ range na, Complex.exp ((om*m*k:ℝ)*Complex.I) = ((if (na:ℤ)∣k then na else 0:ℝ):ℂ) := by
    have P := Complex.isPrimitiveRoot_exp na n.ne'
    --> P : IsPrimitiveRoot (Complex.exp (2 * ↑Real.pi * Complex.I / ↑na)) na
    have e (m : ℕ) : Complex.exp ((om*m*k:ℝ)*Complex.I) = (Complex.exp (2*Real.pi*Complex.I/na)^k)^m := by rw [← Complex.exp_int_mul, ← Complex.exp_nat_mul, om]; congr 1; push_cast; /-> ⊢ 2 * ↑Real.pi / ↑na * ↑m * ↑k * Complex.I = ↑m * (↑k * (2 * ↑Real.pi * Complex.I / ↑na)) -/ ring
    simp only [e]; split_ifs with h
    --> h : ↑na ∣ k  ⊢ ∑ x ∈ range na, (Complex.exp (2 * ↑Real.pi * Complex.I / ↑na) ^ k) ^ x = ↑↑na
    · simp [(P.zpow_eq_one_iff_dvd k).2 h]
    --> h : ¬↑na ∣ k  ⊢ ∑ x ∈ range na, (Complex.exp (2 * ↑Real.pi * Complex.I / ↑na) ^ k) ^ x = ↑0
    · rw [geom_sum_eq (mt (P.zpow_eq_one_iff_dvd k).1 h), ← zpow_natCast, ← zpow_mul, (P.zpow_eq_one_iff_dvd _).2 (dvd_mul_left _ _)]; /-> ⊢ (1 - 1) / (Complex.exp (2 * ↑Real.pi * Complex.I / ↑na) ^ k - 1) = ↑0 -/ simp
  have O (x y) (hx : x<na) (hy : y<na) : ∑ m ∈ range na, hart m x*hart m y = 1*dl y x := by
    have A := congrArg Complex.re (Z (x-y)); have B := congrArg Complex.im (Z (x+y))
    --> A : (∑ m ∈ range na, Complex.exp (↑(om * ↑m * ↑(↑x - ↑y)) * Complex.I)).re = (↑(if ↑na ∣ ↑x - ↑y then ↑na else 0)).re
    --> B : (∑ m ∈ range na, Complex.exp (↑(om * ↑m * ↑(↑x + ↑y)) * Complex.I)).im = (↑(if ↑na ∣ ↑x + ↑y then ↑na else 0)).im
    simp only [Complex.re_sum, Complex.im_sum, Complex.exp_ofReal_mul_I_re, Complex.exp_ofReal_mul_I_im, Complex.ofReal_re, Complex.ofReal_im] at A B
    --> A : ∑ x_1 ∈ range na, Real.cos (om * ↑x_1 * ↑(↑x - ↑y)) = if ↑na ∣ ↑x - ↑y then ↑na else 0
    --> B : ∑ x_1 ∈ range na, Real.sin (om * ↑x_1 * ↑(↑x + ↑y)) = 0
    have e m : hart m x*hart m y = (Real.cos (om*m*(x-y:ℤ))+Real.sin (om*m*(x+y:ℤ)))/na := by
      rw [hart, hart, div_mul_div_comm, Real.mul_self_sqrt (by positivity)]; push_cast; simp only [mul_sub, mul_add, Real.cos_sub, Real.sin_add]; /-> ⊢ ((Real.cos (om * ↑m * ↑x) + Real.sin (om * ↑m * ↑x)) * Real.cos (om * ↑m * ↑y) + (Real.cos (om * ↑m * ↑x) + Real.sin (om * ↑m * ↑x)) * Real.sin (om * ↑m * ↑y)) / ↑na = (Real.cos (om * ↑m * ↑x) * Real.cos (om * ↑m * ↑y) + Real.sin (om * ↑m * ↑x) * Real.sin (om * ↑m * ↑y) + (Real.sin (om * ↑m * ↑x) * Real.cos (om * ↑m * ↑y) + Real.cos (om * ↑m * ↑x) * Real.sin (om * ↑m * ↑y))) / ↑na -/ ring
    simp only [e]; rw [← sum_div, sum_add_distrib, A, B, dl]
    --> ⊢ ((if ↑na ∣ ↑x - ↑y then ↑na else 0) + 0) / ↑na = 1 * if y = x then 1 else 0
    by_cases h : y=x
    --> h : y = x
    · simp [h, n.ne']
    --> h : ¬y = x
    rw [if_neg h, if_neg]; /-> ⊢ (0 + 0) / ↑na = 1 * 0 -/ simp
    --> ⊢ ¬↑na ∣ ↑x - ↑y
    intro d; have := Int.eq_zero_of_abs_lt_dvd d (by rw [abs_lt]; omega); /-> d : ↑na ∣ ↑x - ↑y;  this : ↑x - ↑y = 0  ⊢ False -/ omega
  have := Qdg na (fun _ => 1) a
  --> this : QF na (fun i j => 1 * dl j i) a = ∑ i ∈ range na, 1 * a i ^ 2
  rw [← (by simp : ∑ i ∈ range na, 1*a i^2=∑ i ∈ range na, a i^2), ← this]
  --> ⊢ ∑ m ∈ range na, HT m a ^ 2 = QF na (fun i j => 1 * dl j i) a
  simp only [HT, sq, ← Qone, ← Qsum]
  --> ⊢ QF na (fun i j => ∑ k ∈ range na, hart k i * hart k j) a = QF na (fun i j => 1 * dl j i) a
  exact sum_congr rfl fun x hx => sum_congr rfl fun y hy => by dsimp only; /-> x : ℕ;  hx : x ∈ range na;  y : ℕ;  hy : y ∈ range na  ⊢ (a x * ∑ k ∈ range na, hart k x * hart k y) * a y = a x * (1 * dl y x) * a y -/ rw [O x y (mem_range.1 hx) (mem_range.1 hy)]
lemma angl (a f D : ℕ → ℝ) (e : f na=f 0) (h : ∀ l, 2/om^2*(a l-f l)^2+2/om^2*(a l-f (l+1))^2≤D l) : ∑ m ∈ range na, ev (cls m)*HT m a^2 ≤ ∑ l ∈ range na, D l := by
  have P := psdQ F.2.2.2.2.1 a
  --> P : 0 ≤ QF na (fun x y => ∑ l ∈ range na, (1 / om ^ 2 * ((dl x ((l + 1) % na) - dl x l) * (dl y ((l + 1) % na) - dl y l)) + -ev (cls l) * (hart l x * hart l y))) a
  simp only [Qsum, Qadd, Qmul] at P; simp only [Qone] at P
  --> P : 0 ≤ ∑ x ∈ range na, (1 / om ^ 2 * ((∑ i ∈ range na, (dl i ((x + 1) % na) - dl i x) * a i) * ∑ i ∈ range na, (dl i ((x + 1) % na) - dl i x) * a i) + -ev (cls x) * ((∑ i ∈ range na, hart x i * a i) * ∑ i ∈ range na, hart x i * a i))
  have S : ∑ l ∈ range na, 2/om^2*(a ((l+1)%na)-f (l+1))^2 = ∑ l ∈ range na, 2/om^2*(a (l%na)-f l)^2 := by
    rw [← sub_eq_zero, ← sum_sub_distrib, sum_range_sub (fun l => 2/om^2*(a (l%na)-f l)^2)]; /-> ⊢ 2 / om ^ 2 * (a (na % na) - f na) ^ 2 - 2 / om ^ 2 * (a (0 % na) - f 0) ^ 2 = 0 -/ simp [e]
  refine sub_nonpos.1 (le_trans (le_add_of_nonneg_right (sub_nonneg.2 S.le)) (le_trans ?_ (neg_nonpos.2 P))); rw [← sub_nonpos]
  --> ⊢ … - ∑ l ∈ range na, D l + (∑ l ∈ range na, 2 / om ^ 2 * (a (l % na) - f l) ^ 2 - ∑ l ∈ range na, 2 / om ^ 2 * (a ((l + 1) % na) - f (l + 1)) ^ 2) - -∑ x ∈ range na, (1 / om ^ 2 * ((∑ i ∈ range na, (dl i ((x + 1) % na) - dl i x) * a i) * ∑ i ∈ range na, (dl i ((x + 1) % na) - dl i x) * a i) + -ev (cls x) * ((∑ i ∈ range na, hart x i * a i) * ∑ i ∈ range na, hart x i * a i)) ≤ 0
  simp only [zero_sub, ← sum_neg_distrib, ← sum_sub_distrib, ← sum_add_distrib]
  --> ⊢ ∑ x ∈ range na, (ev (cls x) * HT x a ^ 2 - D x + (2 / om ^ 2 * (a (x % na) - f x) ^ 2 - 2 / om ^ 2 * (a ((x + 1) % na) - f (x + 1)) ^ 2) - -…) ≤ 0
  refine sum_nonpos fun l hl => ?_
  --> l : ℕ;  hl : l ∈ range na
  --> ⊢ ev (cls l) * HT l a ^ 2 - D l + (2 / om ^ 2 * (a (l % na) - f l) ^ 2 - 2 / om ^ 2 * (a ((l + 1) % na) - f (l + 1)) ^ 2) - -(1 / om ^ 2 * ((∑ i ∈ range na, (dl i ((l + 1) % na) - dl i l) * a i) * ∑ i ∈ range na, (dl i ((l + 1) % na) - dl i l) * a i) + -ev (cls l) * ((∑ i ∈ range na, hart l i * a i) * ∑ i ∈ range na, hart l i * a i)) ≤ 0
  rw [mem_range] at hl
  --> hl : l < na
  simp only [sub_mul, sum_sub_distrib, sdl hl, sdl (Nat.mod_lt _ (nap F)), Nat.mod_eq_of_lt hl, HT]
  --> ⊢ ev (cls l) * (∑ l_1 ∈ range na, hart l l_1 * a l_1) ^ 2 - D l + (2 / om ^ 2 * (a l - f l) ^ 2 - …) - -(1 / om ^ 2 * (a ((l + 1) % na) * (a ((l + 1) % na) - a l) - a l * (a ((l + 1) % na) - a l)) + -ev (cls l) * ((∑ l_1 ∈ range na, hart l l_1 * a l_1) * ∑ l_1 ∈ range na, hart l l_1 * a l_1)) ≤ 0
  linear_combination h l+1/om^2*sq_nonneg (a l+a ((l+1)%na)-2*f (l+1))
variable {p : ℕ} (hp : p<2)
include hp
lemma stp {c j} (hc : c<3) (hj : j<nz) (a y z : ℕ → ℝ) (e : ∀ k, z k=∑ i ∈ range nr, uu p c j k i*a i+sel k*y k) : QF nk (RR p c j) y-QF nk (RR p c (j+1)) z ≤ Sli p c j a+kz p j*∑ k ∈ range nk, (if k<nd then 1 else 0)*(z k-y k)^2 := by
  obtain ⟨v,v1,v2⟩ : ∃ v : ℕ → ℝ, (∀ i ∈ range nr, v i=a i) ∧ ∀ k, v (nr+k)=y k := ⟨fun i => if i<nr then a i else y (i-nr), by simp +contextual, by simp⟩
  have P := psdQ ((F.2.2.2.2.2.1 p hp c hc).1 j hj) v
  --> P : 0 ≤ QF (nr + nk) (fun x y => ∑ k ∈ range nk, U p c j k x * W p c j k y + if x < nr then if y < nr then ((if y = x then dg p c j x + kr p j x + kr p j (x + 1) else 0) - if y + 1 = x then kr p j x else 0) - if x + 1 = y then kr p j y else 0 else 0 else -(D p c j (x - nr) y + if y < nr then 0 else RR p c j (x - nr) (y - nr))) v
  have eU (k) (h : k ∈ range nk) : ∑ x ∈ range (nr+nk), U p c j k x*v x=z k := by
    simp only [U, add_mul, sum_add_distrib, mul_assoc, ← mul_sum]
    --> ⊢ ∑ x ∈ range (nr + nk), (if x < nr then uu p c j k x else 0) * v x + (if k < nd then 0 else 1) * ∑ i ∈ range (nr + nk), dl i (nr + k) * v i = z k
    rw [sdl (by simpa using h), v2, e, sum_range_add]; congr 1
    --> ⊢ ∑ x ∈ range nr, … + ∑ x ∈ range nk, (if nr + x < nr then uu p c j k (nr + x) else 0) * v (nr + x) = ∑ i ∈ range nr, uu p c j k i * a i
    simp; /-> ⊢ (∑ x ∈ range nr, if x < nr then uu p c j k x * v x else 0) = ∑ i ∈ range nr, uu p c j k i * a i -/ exact sum_congr rfl fun i h => by simp [mem_range.1 h, v1 i h]
  have eD (k) (h : k ∈ range nk) : ∑ x ∈ range (nr+nk), D p c j k x*v x=(if k<nd then kz p j else 0)*(z k-y k) := by
    simp only [D, mul_assoc, ← mul_sum, sub_mul, sum_sub_distrib]; /-> ⊢ (if k < nd then kz p j else 0) * (∑ x ∈ range (nr + nk), U p c j k x * v x - ∑ x ∈ range (nr + nk), dl x (nr + k) * v x) = … -/ rw [eU k h, sdl (by simpa using h), v2]
  rw [Qadd, Qsum] at P; simp only [Qone] at P
  --> P : 0 ≤ ∑ x ∈ range nk, (∑ i ∈ range (nr + nk), U p c j x i * v i) * ∑ i ∈ range (nr + nk), W p c j x i * v i + QF (nr + nk) (fun x y => …) v
  have A : ∑ k ∈ range nk, (∑ x ∈ range (nr+nk), U p c j k x*v x)*(∑ x ∈ range (nr+nk), W p c j k x*v x) = kz p j*∑ k ∈ range nk, (if k<nd then 1 else 0)*(z k-y k)^2+QF nk (RR p c (j+1)) z+∑ k ∈ range nk, y k*∑ x ∈ range (nr+nk), D p c j k x*v x := by
    rw [mul_sum, QF, ← sum_add_distrib, ← sum_add_distrib]; refine sum_congr rfl fun k h => ?_
    --> k : ℕ;  h : k ∈ range nk
    --> ⊢ … = kz p j * ((if k < nd then 1 else 0) * (z k - y k) ^ 2) + ∑ j_1 ∈ range nk, z k * RR p c (j + 1) k j_1 * z j_1 + …
    simp only [eU k h, W, add_mul, sum_add_distrib, eD k h, sum_mul]; rw [sum_comm]
    --> ⊢ z k * ((if k < nd then kz p j else 0) * (z k - y k) + ∑ y ∈ range nk, ∑ x ∈ range (nr + nk), RR p c (j + 1) k y * U p c j y x * v x) = … + y k * ((if k < nd then kz p j else 0) * (z k - y k))
    simp +contextual only [mul_assoc, ← mul_sum, eU]; /-> ⊢ z k * (… + ∑ x ∈ range nk, RR p c (j + 1) k x * z x) = … + z k * ∑ i ∈ range nk, RR p c (j + 1) k i * z i + … -/ split_ifs <;> ring
  have B (T : ℕ → ℕ → ℝ) : QF (nr+nk) (fun x w => if x<nr then (if w<nr then T x w else 0) else -(D p c j (x-nr) w+if w<nr then 0 else RR p c j (x-nr) (w-nr))) v = QF nr T a-(∑ k ∈ range nk, y k*∑ x ∈ range (nr+nk), D p c j k x*v x+QF nk (RR p c j) y) := by
    rw [QF, sum_range_add, sub_eq_add_neg]; congr 1
    --> ⊢ ∑ x ∈ range nr, ∑ j_1 ∈ range (nr + nk), (v x * if x < nr then if j_1 < nr then T x j_1 else 0 else -(D p c j (x - nr) j_1 + if j_1 < nr then 0 else RR p c j (x - nr) (j_1 - nr))) * v j_1 = QF nr T a
    · refine sum_congr rfl fun i h => ?_
      --> i : ℕ;  h : i ∈ range nr
      --> ⊢ ∑ j_1 ∈ range (nr + nk), (v i * if i < nr then if j_1 < nr then T i j_1 else 0 else -(D p c j (i - nr) j_1 + if j_1 < nr then 0 else RR p c j (i - nr) (j_1 - nr))) * v j_1 = ∑ j ∈ range nr, a i * T i j * a j
      simp [mem_range.1 h, sum_range_add, v1 i h]; /-> ⊢ (∑ x ∈ range nr, if x < nr then a i * T i x * v x else 0) = ∑ j ∈ range nr, a i * T i j * a j -/ exact sum_congr rfl fun i h => by simp [mem_range.1 h, v1 i h]
    --> ⊢ ∑ x ∈ range nk, ∑ j_1 ∈ range (nr + nk), (v (nr + x) * if nr + x < nr then if j_1 < nr then T (nr + x) j_1 else 0 else -(D p c j (nr + x - nr) j_1 + if j_1 < nr then 0 else RR p c j (nr + x - nr) (j_1 - nr))) * v j_1 = -…
    rw [QF, ← sum_add_distrib, ← sum_neg_distrib]; refine sum_congr rfl fun k h => ?_
    --> k : ℕ;  h : k ∈ range nk
    --> ⊢ ∑ j_1 ∈ range (nr + nk), (v (nr + k) * if nr + k < nr then if j_1 < nr then T (nr + k) j_1 else 0 else -(D p c j (nr + k - nr) j_1 + if j_1 < nr then 0 else RR p c j (nr + k - nr) (j_1 - nr))) * v j_1 = -(… + ∑ j_1 ∈ range nk, y k * RR p c j k j_1 * y j_1)
    simp only [show ¬nr+k<nr by omega, if_false, Nat.add_sub_cancel_left, v2, mul_neg, neg_mul, sum_neg_distrib, mul_add, add_mul, sum_add_distrib, mul_sum, mul_assoc]
    --> ⊢ -(∑ x ∈ range (nr + nk), y k * (D p c j k x * v x) + ∑ x ∈ range (nr + nk), y k * ((if x < nr then 0 else RR p c j k (x - nr)) * v x)) = -(∑ i ∈ range (nr + nk), y k * (D p c j k i * v i) + ∑ x ∈ range nk, y k * (RR p c j k x * y x))
    congr 2; rw [sum_range_add, sum_eq_zero fun i h => by simp [mem_range.1 h]]; /-> ⊢ 0 + ∑ x ∈ range nk, y k * ((if nr + x < nr then 0 else RR p c j k (nr + x - nr)) * v (nr + x)) = … -/ simp [v2]
  rw [A, B, Qtri _ _ _ (by simp [kr]), show kr p j nr=0 by simp [kr]] at P
  --> P : 0 ≤ kz p j * ∑ k ∈ range nk, (if k < nd then 1 else 0) * (z k - y k) ^ 2 + QF nk (RR p c (j + 1)) z + ∑ k ∈ range nk, y k * ∑ x ∈ range (nr + nk), D p c j k x * v x + (∑ i ∈ range nr, (dg p c j i * a i ^ 2 + kr p j i * (a i - a (i - 1)) ^ 2) + 0 * a (nr - 1) ^ 2 - (∑ k ∈ range nk, y k * ∑ x ∈ range (nr + nk), D p c j k x * v x + QF nk (RR p c j) y))
  unfold Sli; /-> ⊢ … ≤ ∑ i ∈ range nr, (dg p c j i * a i ^ 2 + kr p j i * (a i - a (i - 1)) ^ 2) + … -/ linarith only [P]
lemma mode {c} (hc : c<3) (a : ℕ → ℕ → ℝ) : 0 ≤ ∑ j ∈ range nz, ∑ i ∈ range nr, (dg p c j i*a j i^2+kr p j i*(a j i-a j (i-1))^2+kz p j*(ms i*(a j i-a (j-1) i)^2))+∑ k ∈ range nk, (∑ j ∈ range nz, ∑ i ∈ range nr, sel k*uu p c j k i*a j i)^2 := by
  obtain ⟨y,y0,ys⟩ : ∃ y : ℕ → ℕ → ℝ, y 0=0 ∧ ∀ j k, y (j+1) k=∑ i ∈ range nr, uu p c j k i*a j i+sel k*y j k := ⟨Nat.rec 0 fun j y k => ∑ i ∈ range nr, uu p c j k i*a j i+sel k*y k, rfl, fun _ _ => rfl⟩
  obtain ⟨_,A,B⟩ := F.2.2.2.2.2.1 p hp c hc
  --> left✝ : ∀ j < nz, psd (nr + nk) fun x y => ∑ k ∈ range nk, U p c j k x * W p c j k y + if x < nr then if y < nr then ((if y = x then dg p c j x + kr p j x + kr p j (x + 1) else 0) - if y + 1 = x then kr p j x else 0) - if x + 1 = y then kr p j y else 0 else 0 else -(D p c j (x - nr) y + if y < nr then 0 else RR p c j (x - nr) (y - nr))
  --> A : psd nk fun k l => (if k < nd then 0 else 1) * dl l k - RR p c nz k l
  --> B : psd nr fun x y => ms x * dl y x - ∑ k ∈ range nk, (if k < nd then 1 else 0) * (bas p c k x * bas p c k y)
  have T := sum_range_sub' (fun j => QF nk (RR p c j) (y j)) nz
  --> T : ∑ i ∈ range nz, (QF nk (RR p c i) (y i) - QF nk (RR p c (i + 1)) (y (i + 1))) = QF nk (RR p c 0) (y 0) - QF nk (RR p c nz) (y nz)
  rw [eq_sub_iff_add_eq, show QF nk (RR p c 0) (y 0)=0 by simp [y0,QF]] at T
  --> T : ∑ i ∈ range nz, (QF nk (RR p c i) (y i) - QF nk (RR p c (i + 1)) (y (i + 1))) + QF nk (RR p c nz) (y nz) = 0
  refine T.ge.trans (add_le_add (sum_le_sum fun j hj => ?_) ?_)
  --> j : ℕ;  hj : j ∈ range nz  ⊢ QF nk (RR p c j) (y j) - QF nk (RR p c (j + 1)) (y (j + 1)) ≤ …
  · rw [mem_range] at hj
    --> hj : j < nz
    refine (stp F hp hc hj _ _ _ (ys j)).trans ?_
    --> ⊢ Sli p c j (a j) + kz p j * ∑ k ∈ range nk, (if k < nd then 1 else 0) * (y (j + 1) k - y j k) ^ 2 ≤ …
    rw [sum_add_distrib, ← mul_sum]; refine add_le_add le_rfl ?_
    --> ⊢ … ≤ kz p j * ∑ i ∈ range nr, ms i * (a j i - a (j - 1) i) ^ 2
    rcases j with _|j
    --> hj : 0 < nz
    --> ⊢ kz p 0 * ∑ k ∈ range nk, (if k < nd then 1 else 0) * (y (0 + 1) k - y 0 k) ^ 2 ≤ kz p 0 * ∑ i ∈ range nr, ms i * (a 0 i - a (0 - 1) i) ^ 2
    · simp [kz]
    --> hj : j + 1 < nz
    --> ⊢ kz p (j + 1) * ∑ k ∈ range nk, (if k < nd then 1 else 0) * (y (j + 1 + 1) k - y (j + 1) k) ^ 2 ≤ kz p (j + 1) * ∑ i ∈ range nr, ms i * (a (j + 1) i - a (j + 1 - 1) i) ^ 2
    have j' : j<nz := by omega
    refine mul_le_mul_of_nonneg_left ?_ ?_
    --> ⊢ ∑ k ∈ range nk, (if k < nd then 1 else 0) * (y (j + 1 + 1) k - y (j + 1) k) ^ 2 ≤ ∑ i ∈ range nr, ms i * (a (j + 1) i - a (j + 1 - 1) i) ^ 2
    · have P := psdQ B fun i => a (j+1) i-a j i
      --> P : 0 ≤ QF nr (fun x y => ms x * dl y x - ∑ k ∈ range nk, (if k < nd then 1 else 0) * (bas p c k x * bas p c k y)) fun i => a (j + 1) i - a j i
      rw [Qsub, Qdg, Qsum, sub_nonneg] at P
      --> P : (∑ k ∈ range nk, QF nr (fun x y => …) fun i => a (j + 1) i - a j i) ≤ ∑ i ∈ range nr, ms i * (a (j + 1) i - a j i) ^ 2
      refine le_trans (sum_le_sum fun k _ => ?_) P
      --> k : ℕ;  x✝ : k ∈ range nk
      --> ⊢ … ≤ QF nr (fun x y => (if k < nd then 1 else 0) * (bas p c k x * bas p c k y)) fun i => a (j + 1) i - a j i
      rw [Qmul, Qone]; /-> ⊢ … ≤ (if k < nd then 1 else 0) * ((∑ i ∈ range nr, bas p c k i * (a (j + 1) i - a j i)) * ∑ i ∈ range nr, bas p c k i * (a (j + 1) i - a j i)) -/ split_ifs with h <;> simp [ys, sel, uu, h, sq, mul_sub]
    --> ⊢ 0 ≤ kz p (j + 1)
    have := hzp F hj; have := hzp F j'; have := (F.2.2.2.1 p hp _ hj).1; have := (F.2.2.2.1 p hp _ j').1
    --> this✝² : 0 < hz (j + 1);  this✝¹ : 0 < hz j;  this✝ : 0 < qz p (j + 1);  this : 0 < qz p j
    simp [kz, har]; /-> ⊢ 0 ≤ 2 * qz p j / hz j * (2 * qz p (j + 1) / hz (j + 1)) / (2 * qz p j / hz j + 2 * qz p (j + 1) / hz (j + 1)) -/ positivity
  --> ⊢ QF nk (RR p c nz) (y nz) ≤ ∑ k ∈ range nk, (∑ j ∈ range nz, ∑ i ∈ range nr, sel k * uu p c j k i * a j i) ^ 2
  have P := psdQ A (y nz)
  --> P : 0 ≤ QF nk (fun k l => (if k < nd then 0 else 1) * dl l k - RR p c nz k l) (y nz)
  rw [Qsub, Qdg, sub_nonneg] at P
  --> P : QF nk (RR p c nz) (y nz) ≤ ∑ i ∈ range nk, (if i < nd then 0 else 1) * y nz i ^ 2
  refine P.trans (sum_le_sum fun k _ => ?_)
  --> k : ℕ;  x✝ : k ∈ range nk
  --> ⊢ (if k < nd then 0 else 1) * y nz k ^ 2 ≤ (∑ j ∈ range nz, ∑ i ∈ range nr, sel k * uu p c j k i * a j i) ^ 2
  unfold sel; split_ifs with h
  --> h : k < nd  ⊢ 0 * y nz k ^ 2 ≤ (∑ x ∈ range nz, ∑ x_1 ∈ range nr, 0 * uu p c x k x_1 * a x x_1) ^ 2
  · simp
  --> h : ¬k < nd  ⊢ 1 * y nz k ^ 2 ≤ (∑ x ∈ range nz, ∑ x_1 ∈ range nr, 1 * uu p c x k x_1 * a x x_1) ^ 2
  have e n : y n k=∑ j ∈ range n, ∑ i ∈ range nr, uu p c j k i*a j i := by
    induction n with
    --> ⊢ y 0 k = ∑ j ∈ range 0, ∑ i ∈ range nr, uu p c j k i * a j i
    | zero => simp [y0]
    --> ih : y n k = ∑ j ∈ range n, ∑ i ∈ range nr, uu p c j k i * a j i
    --> ⊢ y (n + 1) k = ∑ j ∈ range (n + 1), ∑ i ∈ range nr, uu p c j k i * a j i
    | succ n ih => rw [ys, ih, sum_range_succ, sel, if_neg h]; /-> ⊢ ∑ i ∈ range nr, uu p c n k i * a n i + 1 * ∑ j ∈ range n, … = ∑ x ∈ range n, ∑ i ∈ range nr, uu p c x k i * a x i + ∑ i ∈ range nr, uu p c n k i * a n i -/ ring
  simp [e]
lemma disc (a Dr Dz Da fr fz fa : ℕ → ℕ → ℕ → ℝ) (per : ∀ j i, fa j i na=fa j i 0)
    (h : ∀ j<nz, ∀ i<nr, ∀ l, KL (rr i) (rr (i+1))*(a j i l-fr j i l)^2+KR (rr i) (rr (i+1))*(a j i l-fr j (i+1) l)^2≤Dr j i l ∧ 2/hz j^2*(a j i l-fz j i l)^2+2/hz j^2*(a j i l-fz (j+1) i l)^2≤Dz j i l ∧ 2/om^2*(a j i l-fa j i l)^2+2/om^2*(a j i l-fa j i (l+1))^2≤Da j i l) :
    0 ≤ ∑ j ∈ range nz, ∑ i ∈ range nr, ∑ l ∈ range na, hz j*ms i*(cc p i j*a j i l^2+pa p i j*Da j i l+pr p i j*Dr j i l+qz p j*Dz j i l)+∑ m ∈ range na, ∑ k ∈ range nk, (∑ j ∈ range nz, ∑ i ∈ range nr, sel k*uu p (cls m) j k i*HT m (a j i))^2 := by
  refine (sum_nonneg (s := range na) fun m _ => mode F hp (c := cls m) (by unfold cls; split_ifs <;> omega) fun j i => HT m (a j i)).trans ?_
  --> ⊢ ∑ i ∈ range na, (∑ j ∈ range nz, ∑ i_1 ∈ range nr, (dg p (cls i) j i_1 * HT i (a j i_1) ^ 2 + kr p j i_1 * (HT i (a j i_1) - HT i (a j (i_1 - 1))) ^ 2 + kz p j * (ms i_1 * (HT i (a j i_1) - HT i (a (j - 1) i_1)) ^ 2)) + ∑ k ∈ range nk, (∑ j ∈ range nz, ∑ i_1 ∈ range nr, sel k * uu p (cls i) j k i_1 * HT i (a j i_1)) ^ 2) ≤ …
  have Q := F.2.2.2.1 p hp
  --> Q : ∀ j < nz, 0 < qz p j ∧ ∀ i < nr, 0 < tau i j ∧ 0 < pr p i j ∧ qz p j ≤ pz p i j ∧ 0 < pa p i j
  rw [sum_add_distrib, rot]; refine add_le_add ?_ le_rfl
  --> ⊢ ∑ j ∈ range nz, ∑ i ∈ range nr, ∑ l ∈ range na, (dg p (cls l) j i * HT l (a j i) ^ 2 + kr p j i * (HT l (a j i) - HT l (a j (i - 1))) ^ 2 + kz p j * (ms i * (HT l (a j i) - HT l (a (j - 1) i)) ^ 2)) ≤ …
  simp only [mul_add _ (_+_), sum_add_distrib]
  refine add_le_add (add_le_add ?_ ?_) ?_
  --> ⊢ ∑ x ∈ range nz, ∑ x_1 ∈ range nr, ∑ x_2 ∈ range na, dg p (cls x_2) x x_1 * HT x_2 (a x x_1) ^ 2 ≤ ∑ x ∈ range nz, ∑ x_1 ∈ range nr, ∑ x_2 ∈ range na, hz x * ms x_1 * (cc p x_1 x * a x x_1 x_2 ^ 2 + pa p x_1 x * Da x x_1 x_2)
  · refine sum_le_sum fun j hj => sum_le_sum fun i hi => ?_
    --> j : ℕ;  hj : j ∈ range nz;  i : ℕ;  hi : i ∈ range nr
    --> ⊢ ∑ x ∈ range na, dg p (cls x) j i * HT x (a j i) ^ 2 ≤ ∑ x ∈ range na, hz j * ms i * (cc p i j * a j i x ^ 2 + pa p i j * Da j i x)
    rw [mem_range] at hi hj
    --> hj : j < nz;  hi : i < nr
    have A := angl F (a j i) (fa j i) (Da j i) (per j i) fun l => (h j hj i hi l).2.2
    --> A : ∑ m ∈ range na, ev (cls m) * HT m (a j i) ^ 2 ≤ ∑ l ∈ range na, Da j i l
    have := hzp F hj; have := msp F hi; have := ((Q j hj).2 i hi).2.2.2
    --> this✝¹ : 0 < hz j;  this✝ : 0 < ms i;  this : 0 < pa p i j
    simp only [dg, mul_assoc, add_mul, ← mul_sum, sum_add_distrib, pars F]; /-> ⊢ hz j * (ms i * (cc p i j * ∑ l ∈ range na, a j i l ^ 2 + pa p i j * ∑ i_1 ∈ range na, ev (cls i_1) * HT i_1 (a j i) ^ 2)) ≤ hz j * (ms i * (cc p i j * ∑ l ∈ range na, a j i l ^ 2 + pa p i j * ∑ i_1 ∈ range na, Da j i i_1)) -/ grw [A]
  --> ⊢ ∑ x ∈ range nz, ∑ x_1 ∈ range nr, ∑ x_2 ∈ range na, kr p x x_1 * (HT x_2 (a x x_1) - HT x_2 (a x (x_1 - 1))) ^ 2 ≤ ∑ x ∈ range nz, ∑ x_1 ∈ range nr, ∑ x_2 ∈ range na, hz x * ms x_1 * (pr p x_1 x * Dr x x_1 x_2)
  · refine sum_le_sum fun j hj => ?_
    --> j : ℕ;  hj : j ∈ range nz
    --> ⊢ ∑ x ∈ range nr, ∑ x_1 ∈ range na, kr p j x * (HT x_1 (a j x) - HT x_1 (a j (x - 1))) ^ 2 ≤ ∑ x ∈ range nr, ∑ x_1 ∈ range na, hz j * ms x * (pr p x j * Dr j x x_1)
    conv_lhs => simp only [HTs, ← mul_sum, pars F]; simp only [mul_sum]
    --> ⊢ ∑ x ∈ range nr, ∑ i ∈ range na, kr p j x * (a j x i - a j (x - 1) i) ^ 2 ≤ …
    rw [sum_comm, sum_comm (s := range nr)]; refine sum_le_sum fun l _ => ?_
    --> l : ℕ;  x✝ : l ∈ range na
    --> ⊢ ∑ x ∈ range nr, kr p j x * (a j x l - a j (x - 1) l) ^ 2 ≤ ∑ x ∈ range nr, hz j * ms x * (pr p x j * Dr j x l)
    rw [mem_range] at hj
    --> hj : j < nz
    refine le_trans (sum_le_sum fun i hi => by simp [kr, mem_range.1 hi]) (chain nr (fun i => hz j*ms i*pr p i j*KL (rr i) (rr (i+1))) (fun i => hz j*ms i*pr p i j*KR (rr i) (rr (i+1))) (a j · l) (fr j · l) _ fun i hi => ?_)
    --> i : ℕ;  hi : i < nr
    --> ⊢ 0 ≤ hz j * ms i * pr p i j * KL (rr i) (rr (i + 1)) ∧ 0 < hz j * ms i * pr p i j * KR (rr i) (rr (i + 1)) ∧ hz j * ms i * pr p i j * KL (rr i) (rr (i + 1)) * (a j i l - fr j i l) ^ 2 + hz j * ms i * pr p i j * KR (rr i) (rr (i + 1)) * (a j i l - fr j (i + 1) l) ^ 2 ≤ hz j * ms i * (pr p i j * Dr j i l)
    have := hzp F hj; have := msp F hi; have := ((Q j hj).2 i hi).2.1; obtain ⟨_,_⟩ := KLR F hi
    --> this✝¹ : 0 < hz j;  this✝ : 0 < ms i;  this : 0 < pr p i j;  left✝ : 0 ≤ KL (rr i) (rr (i + 1))
    --> right✝ : 0 < KR (rr i) (rr (i + 1))
    exact ⟨by positivity, by positivity, by linear_combination hz j*ms i*pr p i j*(h j hj i hi l).1⟩
  --> ⊢ ∑ x ∈ range nz, ∑ x_1 ∈ range nr, ∑ x_2 ∈ range na, kz p x * (ms x_1 * (HT x_2 (a x x_1) - HT x_2 (a (x - 1) x_1)) ^ 2) ≤ ∑ x ∈ range nz, ∑ x_1 ∈ range nr, ∑ x_2 ∈ range na, hz x * ms x_1 * (qz p x * Dz x x_1 x_2)
  · rw [sum_comm, sum_comm (s := range nz)]; refine sum_le_sum fun i hi => ?_
    --> i : ℕ;  hi : i ∈ range nr
    --> ⊢ ∑ x ∈ range nz, ∑ x_1 ∈ range na, kz p x * (ms i * (HT x_1 (a x i) - HT x_1 (a (x - 1) i)) ^ 2) ≤ ∑ x ∈ range nz, ∑ x_1 ∈ range na, hz x * ms i * (qz p x * Dz x i x_1)
    conv_lhs => simp only [HTs, ← mul_sum, pars F]; simp only [mul_sum]
    --> ⊢ ∑ x ∈ range nz, ∑ i_1 ∈ range na, kz p x * (ms i * (a x i i_1 - a (x - 1) i i_1) ^ 2) ≤ …
    rw [sum_comm, sum_comm (s := range nz)]; refine sum_le_sum fun l _ => ?_
    --> l : ℕ;  x✝ : l ∈ range na
    --> ⊢ ∑ x ∈ range nz, kz p x * (ms i * (a x i l - a (x - 1) i l) ^ 2) ≤ ∑ x ∈ range nz, hz x * ms i * (qz p x * Dz x i l)
    rw [mem_range] at hi
    --> hi : i < nr
    have := mul_le_mul_of_nonneg_left (chain nz (fun j => 2*qz p j/hz j) (fun j => 2*qz p j/hz j) (a · i l) (fz · i l) (fun j => hz j*qz p j*Dz j i l) fun j hj => by
      --> j : ℕ;  hj : j < nz
      --> ⊢ 0 ≤ 2 * qz p j / hz j ∧ 0 < 2 * qz p j / hz j ∧ 2 * qz p j / hz j * (a j i l - fz j i l) ^ 2 + 2 * qz p j / hz j * (a j i l - fz (j + 1) i l) ^ 2 ≤ hz j * qz p j * Dz j i l
      have := hzp F hj; have := (Q j hj).1
      --> this✝ : 0 < hz j;  this : 0 < qz p j
      refine ⟨by positivity, by positivity, ?_⟩
      --> ⊢ 2 * qz p j / hz j * (a j i l - fz j i l) ^ 2 + 2 * qz p j / hz j * (a j i l - fz (j + 1) i l) ^ 2 ≤ hz j * qz p j * Dz j i l
      grw [← (h j hj i hi l).2.1]; apply le_of_eq; field_simp) (msp F hi).le
    --> this : ms i * ∑ i_1 ∈ range nz, (if 0 < i_1 then har (2 * qz p (i_1 - 1) / hz (i_1 - 1)) (2 * qz p i_1 / hz i_1) else 0) * (a i_1 i l - a (i_1 - 1) i l) ^ 2 ≤ ms i * ∑ i_1 ∈ range nz, hz i_1 * qz p i_1 * Dz i_1 i l
    simp only [mul_sum] at this
    --> this : ∑ i_1 ∈ range nz, ms i * (… * (a i_1 i l - a (i_1 - 1) i l) ^ 2) ≤ ∑ i_1 ∈ range nz, ms i * (hz i_1 * qz p i_1 * Dz i_1 i l)
    exact (sum_congr rfl fun _ _ => by unfold kz; ring).trans_le (this.trans_eq (sum_congr rfl fun _ _ => by ring))
end
def ee (k : Fin 3) : Space := EuclideanSpace.single k 1
def cyl (p : P3) : Space := p.1 • (Real.cos p.2.2 • ee 0+Real.sin p.2.2 • ee 1)+p.2.1 • ee 2
@[fun_prop] lemma cylc : Continuous cyl := by unfold cyl; fun_prop
lemma cyle (p) : cyl p = !₂[p.1*Real.cos p.2.2,p.1*Real.sin p.2.2,p.2.1] := by ext k; /-> k : Fin 3  ⊢ (cyl p).ofLp k = !₂[p.1 * Real.cos p.2.2, p.1 * Real.sin p.2.2, p.2.1].ofLp k -/ fin_cases k <;> simp [cyl,ee]
lemma cyld (p c) : ‖cyl p-ax c‖^2=p.1^2+(p.2.1-c)^2 := by rw [nsq]; simp [cyle,ax]; /-> ⊢ (p.1 * Real.cos p.2.2) ^ 2 + (p.1 * Real.sin p.2.2) ^ 2 = p.1 ^ 2 -/ linear_combination p.1^2*Real.sin_sq_add_cos_sq p.2.2
def co (x : Space) : P3 := (‖(x 0+x 1*Complex.I:ℂ)‖, x 2, Complex.arg (x 0+x 1*Complex.I))
def nu : Measure P3 := ((volume.restrict (Set.Ioi 0)).withDensity fun x : ℝ => ENNReal.ofReal x).prod (volume.prod (volume.restrict (Set.Ioc (-Real.pi) Real.pi)))
lemma cocyl : ∀ᵐ p ∂nu, co (cyl p)=p := by
  have a : ∀ᵐ p ∂nu, p.1 ∈ Set.Ioi 0 := Measure.quasiMeasurePreserving_fst.ae ((withDensity_absolutelyContinuous _ _).ae_le (ae_restrict_mem measurableSet_Ioi))
  have b : ∀ᵐ p ∂nu, p.2.2 ∈ Set.Ioc (-Real.pi) Real.pi := Measure.quasiMeasurePreserving_snd.ae (Measure.quasiMeasurePreserving_snd.ae (ae_restrict_mem measurableSet_Ioc))
  filter_upwards [a,b] with p a b
  --> p : P3;  a : p.1 ∈ Set.Ioi 0;  b : p.2.2 ∈ Set.Ioc (-Real.pi) Real.pi
  have e : (cyl p 0+cyl p 1*Complex.I:ℂ)=p.1*(Complex.cos p.2.2+Complex.sin p.2.2*Complex.I) := by simp [cyle]; /-> ⊢ ↑p.1 * Complex.cos ↑p.2.2 + ↑p.1 * Complex.sin ↑p.2.2 * Complex.I = … -/ ring
  rw [co, e, Complex.arg_mul_cos_add_sin_mul_I a b]; /-> ⊢ (‖↑p.1 * (Complex.cos ↑p.2.2 + Complex.sin ↑p.2.2 * Complex.I)‖, (cyl p).ofLp 2, p.2.2) = p -/ simp [cyle, abs_of_pos (Set.mem_Ioi.1 a)]
lemma cylm : MeasurePreserving cyl nu volume := by
  refine ⟨cylc.measurable, Measure.ext_of_lintegral _ fun f hf => ?_⟩
  --> f : Space → ENNReal;  hf : Measurable f
  --> ⊢ ∫⁻ (a : Space), f a ∂Measure.map cyl nu = ∫⁻ (a : Space), f a
  have m : MeasurePreserving (fun p : ℝ × ℝ × ℝ => (!₂[p.2.1,p.2.2,p.1] : Space)) (volume.prod volume) volume := by
    convert (PiLp.volume_preserving_toLp (Fin 3)).comp ((volume_preserving_piFinSuccAbove (fun _ : Fin 3 => ℝ) 2).symm.comp ((MeasurePreserving.id volume).prod (volume_preserving_finTwoArrow ℝ).symm)) using 1
    --> ⊢ measureSpaceOfInnerProductSpace.toMeasurableSpace = WithLp.measurableSpace 2 (Fin 3 → ℝ)
    all_goals first | rfl | (funext p; ext k; fin_cases k <;> rfl)
  have mc := cylc.measurable
  --> mc : Measurable cyl
  rw [lintegral_map hf mc, ← m.lintegral_comp hf, lintegral_prod (fun p : ℝ × ℝ × ℝ => f !₂[p.2.1,p.2.2,p.1]) (hf.comp m.measurable).aemeasurable, nu, lintegral_prod _ (by fun_prop)]
  --> ⊢ (∫⁻ (x : ℝ), ∫⁻ (y : ℝ × ℝ), f (cyl (x, y)) ∂volume.prod (volume.restrict (Set.Ioc (-Real.pi) Real.pi)) ∂(volume.restrict (Set.Ioi 0)).withDensity fun x => ENNReal.ofReal x) = ∫⁻ (x : ℝ) (y : ℝ × ℝ), f !₂[(x, y).2.1, (x, y).2.2, (x, y).1]
  rw [lintegral_congr fun r => lintegral_prod (fun y => f (cyl (r,y))) (by fun_prop), lintegral_lintegral_swap (Measurable.aemeasurable (by unfold Function.uncurry; /-> ⊢ Measurable fun a => (fun a x => ∫⁻ (y : ℝ) in Set.Ioc (-Real.pi) Real.pi, f (cyl (a, x, y)) ∂volume) a.1 a.2 -/ exact Measurable.lintegral_prod_right (by fun_prop)))]
  --> ⊢ ∫⁻ (y : ℝ), ∫⁻ (x : ℝ), ∫⁻ (y_1 : ℝ) in Set.Ioc (-Real.pi) Real.pi, f (cyl (x, y, y_1)) ∂volume ∂… ∂volume = …
  refine lintegral_congr fun z => ?_
  --> z : ℝ
  --> ⊢ (∫⁻ (x : ℝ), ∫⁻ (y : ℝ) in Set.Ioc (-Real.pi) Real.pi, f (cyl (x, z, y)) ∂volume ∂…) = ∫⁻ (y : ℝ × ℝ), f !₂[(z, y).2.1, (z, y).2.2, (z, y).1]
  rw [← lintegral_comp_polarCoord_symm, polarCoord_target, Measure.volume_eq_prod, ← Measure.prod_restrict, Measure.restrict_congr_set Ioo_ae_eq_Ioc, lintegral_withDensity_eq_lintegral_mul_non_measurable _ (by fun_prop) (by simp)]
  --> ⊢ ∫⁻ (a : ℝ) in Set.Ioi 0, ((fun x => ENNReal.ofReal x) * fun x => …) a = ∫⁻ (p : ℝ × ℝ), ENNReal.ofReal p.1 • f !₂[(z, ↑polarCoord.symm p).2.1, (z, ↑polarCoord.symm p).2.2, (z, ↑polarCoord.symm p).1] ∂(volume.restrict (Set.Ioi 0)).prod (volume.restrict (Set.Ioc (-Real.pi) Real.pi))
  have e (p : ℝ × ℝ) : !₂[(polarCoord.symm p).1,(polarCoord.symm p).2,z]=cyl (p.1,z,p.2) := by rw [cyle]; /-> ⊢ … = !₂[(p.1, z, p.2).1 * Real.cos (p.1, z, p.2).2.2, (p.1, z, p.2).1 * Real.sin (p.1, z, p.2).2.2, (p.1, z, p.2).2.1] -/ rfl
  simp only [e, smul_eq_mul]; rw [lintegral_prod _ (by fun_prop)]
  --> ⊢ … = ∫⁻ (x : ℝ) in Set.Ioi 0, ∫⁻ (y : ℝ) in Set.Ioc (-Real.pi) Real.pi, ENNReal.ofReal (x, y).1 * f (cyl ((x, y).1, z, (x, y).2))
  exact lintegral_congr fun r => (lintegral_const_mul' _ _ (by simp)).symm
def th (l : ℕ) := -Real.pi+om*l
lemma thd (l) : th (l+1)-th l=om := by simp [th]; /-> ⊢ om * (↑l + 1) - om * ↑l = om -/ ring
abbrev I3 := ℕ × ℕ × ℕ
def IC : Finset I3 := range nz ×ˢ range nr ×ˢ range na
lemma mIC {c} : c ∈ IC ↔ c.1<nz ∧ c.2.1<nr ∧ c.2.2<na := by simp [IC]
def bx (c : I3) : Set P3 := Set.Ioc (rr c.2.1) (rr (c.2.1+1)) ×ˢ Set.Ioc (zz c.1) (zz (c.1+1)) ×ˢ Set.Ioc (th c.2.2) (th (c.2.2+1))
lemma bxm (c) : MeasurableSet (bx c) := measurableSet_Ioc.prod (measurableSet_Ioc.prod measurableSet_Ioc)
abbrev m1 (i) := mr (rr i) (rr (i+1))
abbrev m2 (i) := mz (zz i) (zz (i+1))
abbrev m3 (i) := mz (th i) (th (i+1))
abbrev MM (j i l) := (m1 i).prod ((m2 j).prod (m3 l))
lemma MMa (j i l) : ∀ᵐ x ∂MM j i l, x ∈ bx (j,i,l) := (Measure.quasiMeasurePreserving_fst.ae (wma _ _ _)).and (Measure.quasiMeasurePreserving_snd.ae ((Measure.quasiMeasurePreserving_fst.ae (wma _ _ _)).and (Measure.quasiMeasurePreserving_snd.ae (wma _ _ _))))
lemma uniq {f : ℕ → ℝ} {n i j x} (h : ∀ i<n, f i<f (i+1)) (hi : i<n) (hj : j<n) (a : x ∈ Set.Ioc (f i) (f (i+1))) (b : x ∈ Set.Ioc (f j) (f (j+1))) : i=j := by
  have m (i j) (k : i ≤ j) : j<n → f i≤f j := by
    induction j,k using Nat.le_induction with
    | base => simp
    | succ j _ ih => exact fun _ => (ih (by omega)).trans (h j (by omega)).le
  rcases lt_trichotomy i j with k|k|k
  · linarith [m (i+1) j k hj,a.2,b.1]
  · exact k
  · linarith [m (j+1) i k hi,a.1,b.2]
def stepf (g : I3 → ℝ) (x : Space) := ∑ c ∈ IC, (bx c).indicator (fun _ => g c) (co x)
lemma step0 {x} (h : ∀ c ∈ IC, co x ∉ bx c) (g) : stepf g x=0 := sum_eq_zero fun c k => by simp [h c k]
@[fun_prop] lemma stepm (g) : Measurable (stepf g) := Finset.measurable_sum _ fun c _ => (measurable_const.indicator (bxm c)).comp (f := co) (by unfold co; /-> ⊢ Measurable fun x => (‖↑(x.ofLp 0) + ↑(x.ofLp 1) * Complex.I‖, x.ofLp 2, (↑(x.ofLp 0) + ↑(x.ofLp 1) * Complex.I).arg) -/ fun_prop)
def AF (i j : ℕ) (x : P3) (v : ℕ → ℝ) := v 0+v 1*(x.1^2-sm i)+v 2*(x.2.1-zm j)-v 3/x.1
section
variable (F : Facts)
include F
lemma thl (l) : th l<th (l+1) := by linarith [thd l, omp F]
lemma thn : th na=Real.pi := by rw [th, omn F]; /-> ⊢ -Real.pi + 2 * Real.pi = Real.pi -/ ring
lemma bxu {c d x} (hc : c ∈ IC) (hd : d ∈ IC) (a : x ∈ bx c) (b : x ∈ bx d) : c=d := by
  rw [mIC] at hc hd
  --> hc : c.1 < nz ∧ c.2.1 < nr ∧ c.2.2 < na;  hd : d.1 < nz ∧ d.2.1 < nr ∧ d.2.2 < na
  exact Prod.ext (uniq (fun _ => zlt F) hc.1 hd.1 a.2.1 b.2.1) (Prod.ext (uniq (fun _ => rlt F) hc.2.1 hd.2.1 a.1 b.1) (uniq (fun l _ => thl F l) hc.2.2 hd.2.2 a.2.2 b.2.2))
lemma ind1 {c x} (hc : c ∈ IC) (a : x ∈ bx c) (g : I3 → P3 → ℝ) : ∑ d ∈ IC, (bx d).indicator (g d) x=g c x := by
  rw [sum_eq_single_of_mem c hc fun d hd n => Set.indicator_of_notMem (fun b => n (bxu F hd hc b a)) _]; /-> ⊢ (bx c).indicator (g c) x = g c x -/ simp [a]
lemma stepc (x) : (∀ g, stepf g x=0) ∨ ∃ c, ∀ g, stepf g x=g c := by
  by_cases! h : ∀ c ∈ IC, co x ∉ bx c
  --> h : ∀ c ∈ IC, co x ∉ bx c
  · exact .inl (step0 h)
  --> h : ∃ c ∈ IC, co x ∈ bx c
  obtain ⟨c,a,b⟩ := h; /-> c : I3;  a : c ∈ IC;  b : co x ∈ bx c -/ exact .inr ⟨c, fun g => ind1 F a b _⟩
lemma nubx {c} (hc : c ∈ IC) : 0≤om*(hz c.1*ms c.2.1) ∧ nu.restrict (bx c)=ENNReal.ofReal (om*(hz c.1*ms c.2.1)) • MM c.1 c.2.1 c.2.2 := by
  obtain ⟨hj,hi,hl⟩ := mIC.1 hc
  --> hj : c.1 < nz;  hi : c.2.1 < nr;  hl : c.2.2 < na
  have o := omp F; have z := hzp F hj; have m := msp F hi
  --> o : 0 < om;  z : 0 < hz c.1;  m : 0 < ms c.2.1
  refine ⟨by positivity, ?_⟩
  --> ⊢ nu.restrict (bx c) = ENNReal.ofReal (om * (hz c.1 * ms c.2.1)) • MM c.1 c.2.1 c.2.2
  have A {a b : ℝ} (h : a<b) : volume.restrict (Set.Ioc a b)=ENNReal.ofReal (b-a) • mz a b := by
    have := sub_pos.2 h
    --> this : 0 < b - a
    rw [mz, wm, withDensity_const, smul_smul, ← ENNReal.ofReal_mul this.le]; /-> ⊢ volume.restrict (Set.Ioc a b) = ENNReal.ofReal ((b - a) * (1 / (b - a))) • volume.restrict (Set.Ioc a b) -/ simp [this.ne']
  have B : (volume.restrict (Set.Ioc (rr c.2.1) (rr (c.2.1+1)))).withDensity (fun x => ENNReal.ofReal x)=ENNReal.ofReal (ms c.2.1) • m1 c.2.1 := by
    rw [m1, mr, wm, ← withDensity_smul _ (by fun_prop)]; congr 1; funext x
    --> x : ℝ
    --> ⊢ ENNReal.ofReal x = (ENNReal.ofReal (ms c.2.1) • fun x => ENNReal.ofReal (x / ((rr (c.2.1 + 1) ^ 2 - rr c.2.1 ^ 2) / 2))) x
    rw [Pi.smul_apply, smul_eq_mul, ← ENNReal.ofReal_mul m.le]; congr 1; /-> ⊢ x = ms c.2.1 * (x / ((rr (c.2.1 + 1) ^ 2 - rr c.2.1 ^ 2) / 2)) -/ exact (mul_div_cancel₀ _ m.ne').symm
  have := (goodr (r0 F hi) (rlt F hi)).1.pr; have := (goodz (zlt F hj)).1.pr; have := (goodz (thl F c.2.2)).1.pr
  --> this✝¹ : IsProbabilityMeasure (mr (rr c.2.1) (rr (c.2.1 + 1)))
  --> this✝ : IsProbabilityMeasure (mz (zz c.1) (zz (c.1 + 1)))
  --> this : IsProbabilityMeasure (mz (th c.2.2) (th (c.2.2 + 1)))
  rw [nu, bx, ← Measure.prod_restrict, ← Measure.prod_restrict, restrict_withDensity measurableSet_Ioc, Measure.restrict_restrict_of_subset, Measure.restrict_restrict_of_subset, B, A (zlt F hj), A (thl F _), thd]
  --> ⊢ (ENNReal.ofReal (ms c.2.1) • m1 c.2.1).prod ((ENNReal.ofReal (zz (c.1 + 1) - zz c.1) • mz (zz c.1) (zz (c.1 + 1))).prod (ENNReal.ofReal om • mz (th c.2.2) (th (c.2.2 + 1)))) = …
  · simp only [Measure.prod_smul_left, Measure.prod_smul_right, smul_smul, ENNReal.ofReal_mul o.le, ENNReal.ofReal_mul z.le]; congr 1; unfold hz; /-> ⊢ ENNReal.ofReal om * … * ENNReal.ofReal (ms c.2.1) = ENNReal.ofReal om * (ENNReal.ofReal (zz (c.1 + 1) - zz c.1) * ENNReal.ofReal (ms c.2.1)) -/ ring
  --> ⊢ Set.Ioc (th c.2.2) (th (c.2.2 + 1)) ⊆ Set.Ioc (-Real.pi) Real.pi
  · refine Set.Ioc_subset_Ioc (by simp [th]; positivity) ?_
    --> ⊢ th (c.2.2 + 1) ≤ Real.pi
    rw [← thn F]; unfold th; gcongr; /-> ⊢ c.2.2 + 1 ≤ na -/ omega
  --> ⊢ Set.Ioc (rr c.2.1) (rr (c.2.1 + 1)) ⊆ Set.Ioi 0
  · exact fun x h => (r0 F hi).trans_lt h.1
lemma stepI (g) {u : Space → ℝ} (cu : Continuous u) : HI (fun x => stepf g x*u x) (∑ c ∈ IC, om*(hz c.1*ms c.2.1)*(g c*∫ x, u (cyl x) ∂MM c.1 c.2.1 c.2.2)) := by
  have m : Measurable fun x => stepf g x*u x := by fun_prop
  have e : (fun x => stepf g (cyl x)*u (cyl x)) =ᵐ[nu] fun x => ∑ c ∈ IC, (bx c).indicator (fun x => g c*u (cyl x)) x := cocyl.mono fun x h => by simp only [stepf,h,sum_mul,Set.indicator_mul_left]
  have I c (hc : c ∈ IC) : Integrable ((bx c).indicator fun x => g c*u (cyl x)) nu := by
    obtain ⟨hj,hi,hl⟩ := mIC.1 hc
    --> hj : c.1 < nz;  hi : c.2.1 < nr;  hl : c.2.2 < na
    have := (goodr (r0 F hi) (rlt F hi)).1; have := (goodz (zlt F hj)).1; have := (goodz (thl F c.2.2)).1
    --> this✝¹ : Cp (mr (rr c.2.1) (rr (c.2.1 + 1)));  this✝ : Cp (mz (zz c.1) (zz (c.1 + 1)))
    --> this : Cp (mz (th c.2.2) (th (c.2.2 + 1)))
    rw [integrable_indicator_iff (bxm c), IntegrableOn, (nubx F hc).2]; /-> ⊢ Integrable (fun x => g c * u (cyl x)) (ENNReal.ofReal (om * (hz c.1 * ms c.2.1)) • MM c.1 c.2.1 c.2.2) -/ exact Integrable.smul_measure (by cI) (by simp)
  refine ⟨(cylm.integrable_comp m.aestronglyMeasurable).1 ((integrable_finset_sum _ I).congr e.symm), ?_⟩
  --> ⊢ ∫ (x : Space), (fun x => stepf g x * u x) x = ∑ c ∈ IC, …
  rw [← cylm.map_eq, integral_map cylm.aemeasurable m.aestronglyMeasurable, integral_congr_ae e, integral_finset_sum _ I]
  --> ⊢ ∑ i ∈ IC, ∫ (a : P3), (bx i).indicator (fun x => g i * u (cyl x)) a ∂nu = …
  refine sum_congr rfl fun c hc => ?_
  --> c : I3;  hc : c ∈ IC  ⊢ ∫ (a : P3), (bx c).indicator (fun x => g c * u (cyl x)) a ∂nu = …
  rw [integral_indicator (bxm c), (nubx F hc).2, integral_smul_measure, ENNReal.toReal_ofReal (nubx F hc).1, integral_const_mul]; /-> ⊢ (om * (hz c.1 * ms c.2.1)) • (g c * ∫ (a : P3), u (cyl a) ∂MM c.1 c.2.1 c.2.2) = … -/ rfl
lemma cells {f : Space → ℝ} (I : Integrable f) (g : I3 → ℝ) (out : ∀ x, (∀ c ∈ IC, co x ∉ bx c) → 0<(co x).1 → 0≤f x) (h : ∀ c ∈ IC, Integrable (fun x => f (cyl x)) (MM c.1 c.2.1 c.2.2) → (∀ᵐ x ∂MM c.1 c.2.1 c.2.2, co (cyl x)=x) → g c≤∫ x, f (cyl x) ∂MM c.1 c.2.1 c.2.2) : ∑ c ∈ IC, om*(hz c.1*ms c.2.1)*g c ≤ ∫ x, f x := by
  have pos : ∀ᵐ p ∂nu, p.1 ∈ Set.Ioi 0 := Measure.quasiMeasurePreserving_fst.ae ((withDensity_absolutelyContinuous _ _).ae_le (ae_restrict_mem measurableSet_Ioi))
  have J : Integrable (fun x => f (cyl x)) nu := cylm.integrable_comp_of_integrable I
  rw [← cylm.map_eq, integral_map cylm.aemeasurable (by rw [cylm.map_eq]; /-> ⊢ AEStronglyMeasurable f volume -/ exact I.1)]
  --> ⊢ ∑ c ∈ IC, om * (hz c.1 * ms c.2.1) * g c ≤ ∫ (x : P3), f (cyl x) ∂nu
  refine le_trans ?_ (integral_mono_ae (integrable_finset_sum IC fun c _ => J.indicator (bxm c)) J ((cocyl.and pos).mono fun x ⟨e,ps⟩ => ?_))
  --> ⊢ ∑ c ∈ IC, om * (hz c.1 * ms c.2.1) * g c ≤ ∫ (x : P3), ∑ i ∈ IC, (bx i).indicator (fun x => f (cyl x)) x ∂nu
  · rw [integral_finset_sum IC fun c _ => J.indicator (bxm c)]; refine sum_le_sum fun c hc => ?_
    --> c : I3;  hc : c ∈ IC
    --> ⊢ om * (hz c.1 * ms c.2.1) * g c ≤ ∫ (a : P3), (bx c).indicator (fun x => f (cyl x)) a ∂nu
    have K := J.restrict (s := bx c); have L := ae_restrict_of_ae (s := bx c) cocyl
    --> K : Integrable (fun x => f (cyl x)) (nu.restrict (bx c))
    --> L : ∀ᵐ (x : P3) ∂nu.restrict (bx c), co (cyl x) = x
    have n := (ENNReal.ofReal_pos.2 (mul_pos (omp F) (mul_pos (hzp F (mIC.1 hc).1) (msp F (mIC.1 hc).2.1)))).ne'
    --> n : ENNReal.ofReal (om * (hz c.1 * ms c.2.1)) ≠ 0
    rw [(nubx F hc).2] at K L
    --> K : Integrable (fun x => f (cyl x)) (ENNReal.ofReal (om * (hz c.1 * ms c.2.1)) • MM c.1 c.2.1 c.2.2)
    --> L : ∀ᵐ (x : P3) ∂ENNReal.ofReal (om * (hz c.1 * ms c.2.1)) • MM c.1 c.2.1 c.2.2, co (cyl x) = x
    rw [integral_indicator (bxm c), (nubx F hc).2, integral_smul_measure, ENNReal.toReal_ofReal (nubx F hc).1]
    --> ⊢ om * (hz c.1 * ms c.2.1) * g c ≤ (om * (hz c.1 * ms c.2.1)) • ∫ (x : P3), f (cyl x) ∂MM c.1 c.2.1 c.2.2
    exact mul_le_mul_of_nonneg_left (h c hc ((integrable_smul_measure n (by simp)).1 K) ((Measure.absolutelyContinuous_smul n).ae_le L)) (nubx F hc).1
  --> x : P3;  x✝ : co (cyl x) = x ∧ x.1 ∈ Set.Ioi 0;  e : co (cyl x) = x;  ps : x.1 ∈ Set.Ioi 0
  --> ⊢ (fun a => ∑ i ∈ IC, (bx i).indicator (fun x => f (cyl x)) a) x ≤ (fun x => f (cyl x)) x
  dsimp only
  --> ⊢ ∑ i ∈ IC, (bx i).indicator (fun x => f (cyl x)) x ≤ f (cyl x)
  by_cases! k : ∀ c ∈ IC, x ∉ bx c
  --> k : ∀ c ∈ IC, x ∉ bx c
  · rw [sum_eq_zero fun c hc => by simp [k c hc]]; /-> ⊢ 0 ≤ f (cyl x) -/ exact out _ (by rwa [e]) (by rwa [e])
  --> k : ∃ c ∈ IC, x ∈ bx c
  obtain ⟨c,a,b⟩ := k; /-> c : I3;  a : c ∈ IC;  b : x ∈ bx c -/ rw [ind1 F a b]
lemma cell {p j i} (hp : p<2) (hj : j<nz) (hi : i<nr) (l) {u r z t : P3 → ℝ} (cu : Continuous u) (cr : Continuous r) (cz : Continuous z) (ct : Continuous t)
    (dr : ∀ a b c, HasDerivAt (fun a => u (a,b,c)) (r (a,b,c)) a) (dz : ∀ a b c, HasDerivAt (fun b => u (a,b,c)) (z (a,b,c)) b) (dt : ∀ a b c, HasDerivAt (fun c => u (a,b,c)) (t (a,b,c)) c) :
    (KL (rr i) (rr (i+1))*(∫ x, u x ∂MM j i l-∫ y, u (rr i,y) ∂(m2 j).prod (m3 l))^2+KR (rr i) (rr (i+1))*(∫ x, u x ∂MM j i l-∫ y, u (rr (i+1),y) ∂(m2 j).prod (m3 l))^2≤∫ x, r x^2 ∂MM j i l ∧
    2/hz j^2*(∫ x, u x ∂MM j i l-∫ y, u (y.1,zz j,y.2) ∂(m1 i).prod (m3 l))^2+2/hz j^2*(∫ x, u x ∂MM j i l-∫ y, u (y.1,zz (j+1),y.2) ∂(m1 i).prod (m3 l))^2≤∫ x, z x^2 ∂MM j i l ∧
    2/om^2*(∫ x, u x ∂MM j i l-∫ y, u (y.1,y.2,th l) ∂(m1 i).prod (m2 j))^2+2/om^2*(∫ x, u x ∂MM j i l-∫ y, u (y.1,y.2,th (l+1)) ∂(m1 i).prod (m2 j))^2≤∫ x, t x^2 ∂MM j i l) ∧
    ∀ f, Integrable f (MM j i l) → (∀ᵐ x ∂MM j i l, (r x^2+z x^2+t x^2/rr (i+1)^2)/2+AF i j x (vv p i j)*u x^2≤f x) →
    cc p i j*(∫ x, u x ∂MM j i l)^2+pa p i j*∫ x, t x^2 ∂MM j i l+pr p i j*∫ x, r x^2 ∂MM j i l+qz p j*∫ x, z x^2 ∂MM j i l≤∫ x, f x ∂MM j i l := by
  obtain ⟨c1,g1⟩ := goodr (r0 F hi) (rlt F hi); obtain ⟨c2,g2⟩ := goodz (zlt F hj); obtain ⟨c3,g3⟩ := goodz (thl F l)
  --> c1 : Cp (mr (rr i) (rr (i + 1)))
  --> g1 : Good (mr (rr i) (rr (i + 1))) (rr i) (rr (i + 1)) (Cr (rr i) (rr (i + 1))) (KL (rr i) (rr (i + 1))) (KR (rr i) (rr (i + 1))) ((rr (i + 1) - rr i) ^ 2 * rr (i + 1) / 4) fun x => x ^ 2 - (rr i ^ 2 + rr (i + 1) ^ 2) / 2
  --> c2 : Cp (mz (zz j) (zz (j + 1)))
  --> g2 : Good (mz (zz j) (zz (j + 1))) (zz j) (zz (j + 1)) ((zz (j + 1) - zz j) ^ 2 / 8) (2 / (zz (j + 1) - zz j) ^ 2) (2 / (zz (j + 1) - zz j) ^ 2) ((zz (j + 1) - zz j) ^ 2 / 8) fun x => x - (zz j + zz (j + 1)) / 2
  --> c3 : Cp (mz (th l) (th (l + 1)))
  --> g3 : Good (mz (th l) (th (l + 1))) (th l) (th (l + 1)) ((th (l + 1) - th l) ^ 2 / 8) (2 / (th (l + 1) - th l) ^ 2) (2 / (th (l + 1) - th l) ^ 2) ((th (l + 1) - th l) ^ 2 / 8) fun x => x - (th l + th (l + 1)) / 2
  have := c1.pr; have := c2.pr; have := c3.pr
  --> this✝¹ : IsProbabilityMeasure (mr (rr i) (rr (i + 1)))
  --> this✝ : IsProbabilityMeasure (mz (zz j) (zz (j + 1)))
  --> this : IsProbabilityMeasure (mz (th l) (th (l + 1)))
  rw [thd] at g3
  --> g3 : Good (mz (th l) (th (l + 1))) (th l) (th (l + 1)) (om ^ 2 / 8) (2 / om ^ 2) (2 / om ^ 2) (om ^ 2 / 8) …
  have D1 := dir (M := MM j i l) (n := (m2 j).prod (m3 l)) (l' := fun x => x.1^2-sm i) g1 (KLR F hi).1 (KLR F hi).2.le Prod.swap (by fun_prop) Measure.measurePreserving_swap cu cr (by fun_prop) (fun _ => rfl) fun y x => dr x y.1 y.2
  have D2 := dir (M := MM j i l) (n := (m1 i).prod (m3 l)) (l' := fun x => x.2.1-zm j) g2 (by positivity) (by positivity) (fun p => (p.1.1,p.2,p.1.2)) (by fun_prop) (((MeasurePreserving.id (m1 i)).prod Measure.measurePreserving_swap).comp (measurePreserving_prodAssoc (m1 i) (m3 l) (m2 j))) cu cz (by fun_prop) (fun _ => rfl) fun y x => dz y.1 x y.2
  have D3 := dir (M := MM j i l) (n := (m1 i).prod (m2 j)) (l' := fun x => x.2.2-(th l+th (l+1))/2) g3 (by positivity) (by positivity) (fun p => (p.1.1,p.1.2,p.2)) (by fun_prop) (measurePreserving_prodAssoc _ _ _) cu ct (by fun_prop) (fun _ => rfl) fun y x => dt y.1 y.2 x
  refine ⟨⟨D1.1,D2.1,D3.1⟩, fun f I h => ?_⟩
  --> f : ℝ × ℝ × ℝ → ℝ;  I : Integrable f (MM j i l)
  --> h : ∀ᵐ (x : P3) ∂MM j i l, (r x ^ 2 + z x ^ 2 + t x ^ 2 / rr (i + 1) ^ 2) / 2 + AF i j x (vv p i j) * u x ^ 2 ≤ f x
  obtain ⟨tp,_,q,_⟩ := (F.2.2.2.1 p hp j hj).2 i hi
  --> tp : 0 < tau i j;  left✝ : 0 < pr p i j;  q : qz p j ≤ pz p i j;  right✝ : 0 < pa p i j
  have V := efron (m := m1 i) (n := (m2 j).prod (m3 l)) (g := fun x => Cr (rr i) (rr (i+1))*r x^2) (k := fun x => hz j^2/8*z x^2+om^2/8*t x^2) cu (by fun_prop) (by fun_prop) (fun y => (g1 _ _ (dr · y.1 y.2) (by fun_prop)).1) fun a =>
    efron (by fun_prop) (by fun_prop) (by fun_prop) (fun c => (g2 _ _ (dz a · c) (by fun_prop)).1) fun b => (g3 _ _ (dt a b) (by fun_prop)).1
  --> V : Vr ((m1 i).prod ((m2 j).prod (m3 l))) u ≤ ∫ (p : ℝ × ℝ × ℝ), Cr (rr i) (rr (i + 1)) * r p ^ 2 + (hz j ^ 2 / 8 * z p ^ 2 + om ^ 2 / 8 * t p ^ 2) ∂(m1 i).prod ((m2 j).prod (m3 l))
  have IS : Integrable (fun x : P3 => 1/x.1*u x^2) (MM j i l) := cim ((invI (r0 F hi) (rlt F hi)).comp_fst _) (by fun_prop)
  have S : 0≤∫ x, Sr (rr i) (rr (i+1))*u x^2+rr (i+1)*r x^2-1/x.1*u x^2 ∂MM j i l := by
    rw [integral_prod_symm _ (Integrable.sub' (by cI) IS)]
    --> ⊢ 0 ≤ ∫ (y : ℝ × ℝ), ∫ (x : ℝ), Sr (rr i) (rr (i + 1)) * u (x, y) ^ 2 + rr (i + 1) * r (x, y) ^ 2 - 1 / (x, y).1 * u (x, y) ^ 2 ∂m1 i ∂(m2 j).prod (m3 l)
    exact integral_nonneg fun y => sing (r0 F hi) (rlt F hi) (dr · y.1 y.2) (by fun_prop)
  have S0 : 0≤∫ x, 1/x.1*u x^2 ∂MM j i l := integral_nonneg_of_ae ((MMa j i l).mono fun x h => by have := (r0 F hi).trans_lt h.1.1; dsimp; /-> x : P3;  h : x ∈ bx (j, i, l);  this : 0 < x.1  ⊢ 0 ≤ 1 / x.1 * u x ^ 2 -/ positivity)
  have J := jen (m := MM j i l) cu
  --> J : (∫ (x : ℝ × ℝ × ℝ), u x ∂MM j i l) ^ 2 ≤ ∫ (x : ℝ × ℝ × ℝ), u x ^ 2 ∂MM j i l
  have A := D1.2 (vv p i j 1) _ tp; have B := D2.2 (vv p i j 2) _ tp
  --> A : 0 ≤ ∫ (x : P3), vv p i j 1 * (x.1 ^ 2 - sm i) * u x ^ 2 + |vv p i j 1| * ((rr (i + 1) - rr i) ^ 2 * rr (i + 1) / 4) * (tau i j * u x ^ 2 + r x ^ 2 / tau i j) ∂MM j i l
  --> B : 0 ≤ ∫ (x : P3), vv p i j 2 * (x.2.1 - zm j) * u x ^ 2 + |vv p i j 2| * ((zz (j + 1) - zz j) ^ 2 / 8) * (tau i j * u x ^ 2 + z x ^ 2 / tau i j) ∂MM j i l
  letI ins : MeasureSpace P3 := ⟨MM j i l⟩
  have K (f : P3 → ℝ) (c : Continuous f) : HI f (∫ x, f x ∂MM j i l) := ⟨ci (m := MM j i l) c, rfl⟩
  have ku := K _ (cu.fun_pow 2); have kr := K _ (cr.fun_pow 2); have kz := K _ (cz.fun_pow 2); have kt := K _ (ct.fun_pow 2)
  --> ku : HI (fun i => u i ^ 2) (∫ (x : ℝ × ℝ × ℝ), u x ^ 2 ∂MM j i l)
  --> kr : HI (fun i => r i ^ 2) (∫ (x : ℝ × ℝ × ℝ), r x ^ 2 ∂MM j i l)
  --> kz : HI (fun i => z i ^ 2) (∫ (x : ℝ × ℝ × ℝ), z x ^ 2 ∂MM j i l)
  --> kt : HI (fun i => t i ^ 2) (∫ (x : ℝ × ℝ × ℝ), t x ^ 2 ∂MM j i l)
  have ks : HI _ (∫ x, 1/x.1*u x^2 ∂MM j i l) := ⟨IS,rfl⟩
  --> ks : HI (fun x => 1 / x.1 * u x ^ 2) (∫ (x : ℝ × ℝ × ℝ), 1 / x.1 * u x ^ 2 ∂MM j i l)
  have k1 := K (fun x => vv p i j 1*(x.1^2-sm i)*u x^2) (by fun_prop)
  --> k1 : HI (fun x => vv p i j 1 * (x.1 ^ 2 - sm i) * u x ^ 2) (∫ (x : ℝ × ℝ × ℝ), vv p i j 1 * (x.1 ^ 2 - sm i) * u x ^ 2 ∂MM j i l)
  have k2 := K (fun x => vv p i j 2*(x.2.1-zm j)*u x^2) (by fun_prop)
  --> k2 : HI (fun x => vv p i j 2 * (x.2.1 - zm j) * u x ^ 2) (∫ (x : ℝ × ℝ × ℝ), vv p i j 2 * (x.2.1 - zm j) * u x ^ 2 ∂MM j i l)
  replace A := A.trans_eq (k1.add (((ku.mul _).add (kr.div _)).mul _)).2
  --> A : 0 ≤ ∫ (x : ℝ × ℝ × ℝ), … ∂MM j i l + … * (tau i j * ∫ (x : ℝ × ℝ × ℝ), u x ^ 2 ∂MM j i l + (∫ (x : ℝ × ℝ × ℝ), r x ^ 2 ∂MM j i l) / tau i j)
  replace B := B.trans_eq (k2.add (((ku.mul _).add (kz.div _)).mul _)).2
  --> B : 0 ≤ ∫ (x : ℝ × ℝ × ℝ), … ∂MM j i l + … * (tau i j * ∫ (x : ℝ × ℝ × ℝ), u x ^ 2 ∂MM j i l + (∫ (x : ℝ × ℝ × ℝ), z x ^ 2 ∂MM j i l) / tau i j)
  replace S := S.trans_eq (((ku.mul _).add (kr.mul _)).sub ks).2
  --> S : 0 ≤ Sr (rr i) (rr (i + 1)) * ∫ (x : ℝ × ℝ × ℝ), u x ^ 2 ∂MM j i l + rr (i + 1) * ∫ (x : ℝ × ℝ × ℝ), r x ^ 2 ∂MM j i l - ∫ (x : ℝ × ℝ × ℝ), 1 / x.1 * u x ^ 2 ∂MM j i l
  replace V : ∫ x, u x^2 ∂MM j i l-(∫ x, u x ∂MM j i l)^2 ≤ _ := V.trans_eq ((kr.mul _).add ((kz.mul _).add (kt.mul _))).2
  --> V : ∫ (x : ℝ × ℝ × ℝ), u x ^ 2 ∂MM j i l - (∫ (x : ℝ × ℝ × ℝ), u x ∂MM j i l) ^ 2 ≤ Cr (rr i) (rr (i + 1)) * ∫ (x : ℝ × ℝ × ℝ), r x ^ 2 ∂MM j i l + (hz j ^ 2 / 8 * ∫ (x : ℝ × ℝ × ℝ), z x ^ 2 ∂MM j i l + om ^ 2 / 8 * ∫ (x : ℝ × ℝ × ℝ), t x ^ 2 ∂MM j i l)
  refine le_trans ?_ (((((((((kr.add kz).add (kt.div (rr (i+1)^2))).div 2).add (ku.mul (vv p i j 0))).add k1).add k2).sub (ks.mul (vv p i j 3)))).le ⟨I,rfl⟩ (h.mono fun x h => by unfold AF at h; /-> x : P3;  h : … + (vv p i j 0 + vv p i j 1 * (x.1 ^ 2 - sm i) + vv p i j 2 * (x.2.1 - zm j) - vv p i j 3 / x.1) * u x ^ 2 ≤ f x  ⊢ (r x ^ 2 + z x ^ 2 + t x ^ 2 / rr (i + 1) ^ 2) / 2 + vv p i j 0 * u x ^ 2 + vv p i j 1 * (x.1 ^ 2 - sm i) * u x ^ 2 + vv p i j 2 * (x.2.1 - zm j) * u x ^ 2 - vv p i j 3 * (1 / x.1 * u x ^ 2) ≤ f x -/ linear_combination h))
  --> ⊢ … ≤ (∫ (x : ℝ × ℝ × ℝ), r x ^ 2 ∂MM j i l + ∫ (x : ℝ × ℝ × ℝ), z x ^ 2 ∂MM j i l + (∫ (x : ℝ × ℝ × ℝ), t x ^ 2 ∂MM j i l) / rr (i + 1) ^ 2) / 2 + vv p i j 0 * ∫ (x : ℝ × ℝ × ℝ), u x ^ 2 ∂MM j i l + ∫ (x : ℝ × ℝ × ℝ), vv p i j 1 * (x.1 ^ 2 - sm i) * u x ^ 2 ∂MM j i l + ∫ (x : ℝ × ℝ × ℝ), vv p i j 2 * (x.2.1 - zm j) * u x ^ 2 ∂MM j i l - vv p i j 3 * ∫ (x : ℝ × ℝ × ℝ), 1 / x.1 * u x ^ 2 ∂MM j i l
  linear_combination (norm := skip) A+B+|vv p i j 3| *S+mul_le_mul_of_nonneg_right (le_abs_self (vv p i j 3)) S0+mul_le_mul_of_nonpos_left V (min_le_right (cc p i j) 0)+mul_le_mul_of_nonneg_right (min_le_left (cc p i j) 0) (sub_nonneg.2 J)+(∫ x, z x^2 ∂MM j i l)*q
  unfold pr pz pa; generalize min (cc p i j) 0=w; unfold cc br bz hz; apply le_of_eq; /-> w : ℝ  ⊢ (long) -/ ring
def phi (p0 m k : ℕ) := stepf fun c => sel k*uu p0 (cls m) c.1 k c.2.1*hart m c.2.2/(√om*hz c.1*ms c.2.1)
lemma phiN (p) {m} (hm : m<na) (k) : HI (fun x => phi p m k x^2) (nrm p (cls m) k) := by
  have o := omp F
  --> o : 0 < om
  refine (stepI F (fun c => (sel k*uu p (cls m) c.1 k c.2.1*hart m c.2.2/(√om*hz c.1*ms c.2.1))^2) (continuous_const (y := 1))).cg (fun x => by rcases stepc F x with h|⟨c,h⟩ <;> simp [phi,h]) ?_
  --> ⊢ nrm p (cls m) k = ∑ c ∈ IC, om * (hz c.1 * ms c.2.1) * ((sel k * uu p (cls m) c.1 k c.2.1 * hart m c.2.2 / (√om * hz c.1 * ms c.2.1)) ^ 2 * ∫ (x : ℝ × ℝ × ℝ), 1 ∂MM c.1 c.2.1 c.2.2)
  have P : ∑ l ∈ range na, hart m l^2=1 := by simpa [HT,dl,hm,hart,mul_right_comm om m] using pars F (dl · m)
  simp only [IC, sum_product]; refine sum_congr rfl fun j hj => sum_congr rfl fun i hi => ?_
  --> j : ℕ;  hj : j ∈ range nz;  i : ℕ;  hi : i ∈ range nr
  --> ⊢ ((if k < nd then 0 else 1) * uu p (cls m) j k i) ^ 2 / (hz j * ms i) = ∑ x ∈ range na, om * (hz j * ms i) * ((sel k * uu p (cls m) j k i * hart m x / (√om * hz j * ms i)) ^ 2 * ∫ (x : ℝ × ℝ × ℝ), 1 ∂MM j i x)
  rw [mem_range] at hi hj
  --> hj : j < nz;  hi : i < nr
  refine (mul_one _).symm.trans ?_
  --> ⊢ ((if k < nd then 0 else 1) * uu p (cls m) j k i) ^ 2 / (hz j * ms i) * 1 = ∑ x ∈ range na, om * (hz j * ms i) * ((sel k * uu p (cls m) j k i * hart m x / (√om * hz j * ms i)) ^ 2 * ∫ (x : ℝ × ℝ × ℝ), 1 ∂MM j i x)
  change (sel k*_)^2/_*_ = _
  --> ⊢ (sel k * uu p (cls m) j k i) ^ 2 / (hz j * ms i) * 1 = …
  conv_lhs => rw [← P, mul_sum]
  --> ⊢ ∑ i_1 ∈ range na, … * hart m i_1 ^ 2 = …
  refine sum_congr rfl fun l _ => ?_
  --> l : ℕ;  x✝ : l ∈ range na
  --> ⊢ … * hart m l ^ 2 = om * (hz j * ms i) * ((sel k * uu p (cls m) j k i * hart m l / (√om * hz j * ms i)) ^ 2 * ∫ (x : ℝ × ℝ × ℝ), 1 ∂MM j i l)
  have := (goodr (r0 F hi) (rlt F hi)).1.pr; have := (goodz (zlt F hj)).1.pr; have := (goodz (thl F l)).1.pr; have := hzp F hj; have := msp F hi
  --> this✝³ : IsProbabilityMeasure (mr (rr i) (rr (i + 1)))
  --> this✝² : IsProbabilityMeasure (mz (zz j) (zz (j + 1)))
  --> this✝¹ : IsProbabilityMeasure (mz (th l) (th (l + 1)));  this✝ : 0 < hz j;  this : 0 < ms i
  simp [div_pow, mul_pow, o.le]; /-> ⊢ sel k ^ 2 * uu p (cls m) j k i ^ 2 / (hz j * ms i) * hart m l ^ 2 = om * (hz j * ms i) * (sel k ^ 2 * uu p (cls m) j k i ^ 2 * hart m l ^ 2 / (om * hz j ^ 2 * ms i ^ 2)) -/ field_simp
lemma oneb {p} (hp : p<2) {V u : Space → ℝ} (s : ContDiff ℝ (⊤:ℕ∞) u) (out : ∀ x, (∀ c ∈ IC, co x ∉ bx c) → 0<(co x).1 → 0≤V x) (ins : ∀ c ∈ IC, ∀ x ∈ bx c, co (cyl x)=x → AF c.2.1 c.1 x (vv p c.2.1 c.1)≤V (cyl x)) (I : Integrable fun x => ∑ k, pd k u x^2/2+V x*u x^2) :
    0≤(∫ x, ∑ k, pd k u x^2/2+V x*u x^2)+∑ m ∈ range na, ∑ k ∈ range nk, (∫ x, phi p m k x*u x)^2 := by
  have o := omp F; have cu := s.continuous; have cd := s.continuous_fderiv (by simp)
  --> o : 0 < om;  cu : Continuous u;  cd : Continuous (fderiv ℝ u)
  have d x := (s.differentiable (by simp) x).hasFDerivAt
  --> d : ∀ (x : Space), HasFDerivAt u (fderiv ℝ u x) x
  have C j (hj : j<nz) i (hi : i<nr) l := cell F hp hj hi l (u := fun x => u (cyl x)) (r := fun x => fderiv ℝ u (cyl x) (Real.cos x.2.2 • ee 0+Real.sin x.2.2 • ee 1)) (z := fun x => fderiv ℝ u (cyl x) (ee 2)) (t := fun x => fderiv ℝ u (cyl x) (x.1 • ((-Real.sin x.2.2) • ee 0+Real.cos x.2.2 • ee 1))) (by fun_prop) (by fun_prop) (by fun_prop) (by fun_prop)
    (fun a b c => (d _).comp_hasDerivAt (f := fun a => cyl (a,b,c)) a ((((hasDerivAt_id' a).smul_const (Real.cos c • ee 0+Real.sin c • ee 1)).add_const (b • ee 2)).congr_deriv (one_smul _ _)))
    (fun a b c => (d _).comp_hasDerivAt (f := fun b => cyl (a,b,c)) b ((((hasDerivAt_id' b).smul_const (ee 2)).const_add (a • (Real.cos c • ee 0+Real.sin c • ee 1))).congr_deriv (one_smul _ _)))
    (fun a b c => (d _).comp_hasDerivAt (f := fun c => cyl (a,b,c)) c (((((Real.hasDerivAt_cos c).smul_const (ee 0)).add ((Real.hasDerivAt_sin c).smul_const (ee 1))).const_smul a).add_const (b • ee 2)))
  have A := disc F hp _ _ _ _ (fun j i l => ∫ y, u (cyl (rr i,y)) ∂(m2 j).prod (m3 l)) (fun j i l => ∫ y, u (cyl (y.1,zz j,y.2)) ∂(m1 i).prod (m3 l)) (fun j i l => ∫ y, u (cyl (y.1,y.2,th l)) ∂(m1 i).prod (m2 j)) (fun j i => by simp only [thn F]; simp [th,cyl]) fun j hj i hi l => (C j hj i hi l).1
  refine (mul_nonneg o.le A).trans ?_
  rw [mul_add]; refine add_le_add ?_ (le_of_eq ?_)
  · have e (g : ℕ → ℕ → ℕ → ℝ) : om*∑ j ∈ range nz, ∑ i ∈ range nr, ∑ l ∈ range na, hz j*ms i*g j i l=∑ c ∈ IC, om*(hz c.1*ms c.2.1)*g c.1 c.2.1 c.2.2 := by simp only [IC,sum_product,mul_sum,mul_assoc]
    rw [e]; refine cells F I _ (fun x a b => by have := out x a b; positivity) fun c hc J K => (C _ (mIC.1 hc).1 _ (mIC.1 hc).2.1 _).2 _ J ?_
    --> c : I3;  hc : c ∈ IC
    --> J : Integrable (fun x => ∑ k, pd k u (cyl x) ^ 2 / 2 + V (cyl x) * u (cyl x) ^ 2) (MM c.1 c.2.1 c.2.2)
    --> K : ∀ᵐ (x : P3) ∂MM c.1 c.2.1 c.2.2, co (cyl x) = x
    --> ⊢ ∀ᵐ (x : P3) ∂MM c.1 c.2.1 c.2.2, ((fderiv ℝ u (cyl x)) (Real.cos x.2.2 • ee 0 + Real.sin x.2.2 • ee 1) ^ 2 + (fderiv ℝ u (cyl x)) (ee 2) ^ 2 + (fderiv ℝ u (cyl x)) (x.1 • (-Real.sin x.2.2 • ee 0 + Real.cos x.2.2 • ee 1)) ^ 2 / rr (c.2.1 + 1) ^ 2) / 2 + AF c.2.1 c.1 x (vv p c.2.1 c.1) * u (cyl x) ^ 2 ≤ ∑ k, pd k u (cyl x) ^ 2 / 2 + V (cyl x) * u (cyl x) ^ 2
    filter_upwards [K, MMa c.1 c.2.1 c.2.2] with x k h
    --> x : P3;  k : co (cyl x) = x;  h : x ∈ bx (c.1, c.2.1, c.2.2)
    refine add_le_add ?_ (mul_le_mul_of_nonneg_right (ins c hc x h k) (sq_nonneg _))
    --> ⊢ … ≤ ∑ k, pd k u (cyl x) ^ 2 / 2
    have : x.1^2/rr (c.2.1+1)^2≤1 := div_le_one_of_le₀ (pow_le_pow_left₀ ((r0 F (mIC.1 hc).2.1).trans h.1.1.le) h.1.2 2) (sq_nonneg _)
    simp only [map_add, map_smul, smul_eq_mul, Fin.sum_univ_three, show ∀ k, fderiv ℝ u (cyl x) (ee k)=pd k u (cyl x) from fun _ => rfl]
    --> ⊢ ((Real.cos x.2.2 * pd 0 u (cyl x) + Real.sin x.2.2 * pd 1 u (cyl x)) ^ 2 + pd 2 u (cyl x) ^ 2 + (x.1 * (-Real.sin x.2.2 * pd 0 u (cyl x) + Real.cos x.2.2 * pd 1 u (cyl x))) ^ 2 / rr (c.2.1 + 1) ^ 2) / 2 ≤ pd 0 u (cyl x) ^ 2 / 2 + pd 1 u (cyl x) ^ 2 / 2 + pd 2 u (cyl x) ^ 2 / 2
    linear_combination (-Real.sin x.2.2*pd 0 u (cyl x)+Real.cos x.2.2*pd 1 u (cyl x))^2/2*this+(pd 0 u (cyl x)^2+pd 1 u (cyl x)^2)/2*Real.sin_sq_add_cos_sq x.2.2
  --> ⊢ om * ∑ m ∈ range na, ∑ k ∈ range nk, (∑ j ∈ range nz, ∑ i ∈ range nr, sel k * uu p (cls m) j k i * HT m fun l => ∫ (x : ℝ × ℝ × ℝ), u (cyl x) ∂MM j i l) ^ 2 = …
  rw [mul_sum]; refine sum_congr rfl fun m _ => ?_
  --> m : ℕ;  x✝ : m ∈ range na
  --> ⊢ om * ∑ k ∈ range nk, (∑ j ∈ range nz, ∑ i ∈ range nr, sel k * uu p (cls m) j k i * HT m fun l => ∫ (x : ℝ × ℝ × ℝ), u (cyl x) ∂MM j i l) ^ 2 = ∑ k ∈ range nk, (∫ (x : Space), phi p m k x * u x) ^ 2
  rw [mul_sum]; refine sum_congr rfl fun k _ => ?_
  --> k : ℕ;  x✝ : k ∈ range nk
  --> ⊢ om * (∑ j ∈ range nz, ∑ i ∈ range nr, sel k * uu p (cls m) j k i * HT m fun l => ∫ (x : ℝ × ℝ × ℝ), u (cyl x) ∂MM j i l) ^ 2 = (∫ (x : Space), phi p m k x * u x) ^ 2
  conv_lhs => rw [← Real.sq_sqrt o.le, ← mul_pow]
  --> ⊢ (√om * ∑ j ∈ range nz, …) ^ 2 = …
  congr 1; rw [phi, (stepI F _ cu).2]; simp only [IC,sum_product,HT,mul_sum]
  --> ⊢ ∑ x ∈ range nz, ∑ x_1 ∈ range nr, ∑ i ∈ range na, √om * (sel k * uu p (cls m) x k x_1 * (hart m i * ∫ (x : ℝ × ℝ × ℝ), u (cyl x) ∂MM x x_1 i)) = ∑ x ∈ range nz, ∑ x_1 ∈ range nr, ∑ x_2 ∈ range na, om * (hz x * ms x_1) * (sel k * uu p (cls m) x k x_1 * hart m x_2 / (√om * hz x * ms x_1) * ∫ (x : ℝ × ℝ × ℝ), u (cyl x) ∂MM x x_1 x_2)
  refine sum_congr rfl fun j hj => sum_congr rfl fun i hi => sum_congr rfl fun l _ => ?_
  --> j : ℕ;  hj : j ∈ range nz;  i : ℕ;  hi : i ∈ range nr;  l : ℕ;  x✝ : l ∈ range na
  --> ⊢ √om * (sel k * uu p (cls m) j k i * (hart m l * ∫ (x : ℝ × ℝ × ℝ), u (cyl x) ∂MM j i l)) = om * (hz j * ms i) * (sel k * uu p (cls m) j k i * hart m l / (√om * hz j * ms i) * ∫ (x : ℝ × ℝ × ℝ), u (cyl x) ∂MM j i l)
  have := hzp F (mem_range.1 hj); have := msp F (mem_range.1 hi)
  --> this✝ : 0 < hz j;  this : 0 < ms i
  field_simp; rw [Real.sq_sqrt o.le]; /-> ⊢ om * sel k * uu p (cls m) j k i * hart m l * … = (… * …) * om -/ ring
end

lemma slic (i : Fin 17) {f : Cf → ℝ} {v} (h : HI f v) : HI (fun z : Fin 16 → Space => ∫ y, f (i.insertNth y z)) v ∧ ∀ᵐ z : Fin 16 → Space, Integrable fun y => f (i.insertNth y z) := by
  have k : HI (fun p : Space × (Fin 16 → Space) => f (i.insertNth p.1 p.2)) v := h.comp (volume_preserving_piFinSuccAbove (fun _ => Space) i).symm
  exact ⟨⟨k.1.integral_prod_right, (integral_prod_symm _ k.1).symm.trans k.2⟩, k.1.prod_left_ae⟩
def occ (g : Space → ℝ) (f : Cf → ℝ) (i : Fin 17) (z : Fin 16 → Space) := ∫ y, g y*f (i.insertNth y z)
lemma pauli {f g B} (s : Mol.IsState f) (I : Integrable g) (h : HI (fun x => g x^2) B) : (∀ i, Integrable fun z => occ g f i z^2) ∧ ∑ i, ∫ z, occ g f i z^2 ≤ 2*B := by
  have cf := s.1.continuous
  --> cf : Continuous f
  obtain ⟨C,hC⟩ := cf.bounded_above_of_compact_support s.2.1
  --> C : ℝ;  hC : ∀ (x : Fin 17 → Space), ‖f x‖ ≤ C
  have c i : Continuous (occ g f i) := continuous_of_dominated (fun z => I.1.mul (Continuous.aestronglyMeasurable (by fun_prop))) (fun z => .of_forall fun y => by rw [norm_mul]; exact mul_le_mul_of_nonneg_left (hC _) (norm_nonneg _)) (I.norm.mul_const C) (.of_forall fun y => by fun_prop)
  have J i : Integrable fun z => occ g f i z^2 := by
    refine sqint (c i) (.intro (s.2.1.image (f := fun x : Cf => i.removeNth x) (continuous_pi fun _ => continuous_apply _)) fun z hz => ?_)
    --> z : Fin 16 → Space;  hz : z ∉ (fun x => i.removeNth x) '' tsupport f  ⊢ occ g f i z = 0
    have this y : f (i.insertNth y z)=0 := image_eq_zero_of_notMem_tsupport fun k => hz ⟨_,k,by simp⟩
    simp [occ,this]
  refine ⟨J, ?_⟩
  --> ⊢ ∑ i, ∫ (z : Fin 16 → Space), occ g f i z ^ 2 ≤ 2 * B
  let q (i : Fin 17) (x : Cf) := g (x i)*occ g f i (i.removeNth x)
  let n i := ∫ z, occ g f i z^2
  have M (i : Fin 17) := volume_preserving_piFinSuccAbove (fun _ => Space) i
  --> M : ∀ (i : Fin 17), MeasurePreserving (⇑(MeasurableEquiv.piFinSuccAbove (fun x => Space) i)) volume volume
  have Q i : HI (fun x => q i x^2) (B*n i) := ((h.prd (.of (J i))).comp (M i)).cg (fun x => mul_pow _ _ _) rfl
  have L i : MemLp (q i) 2 := (memLp_two_iff_integrable_sq (f := q i) ((I.1.comp_fst.mul ((c i).aestronglyMeasurable (μ := volume)).comp_snd).comp_measurePreserving (M i))).2 (Q i).1
  have R i {u : Cf → ℝ} (l : MemLp u 2) : HI (fun x => q i x*u x) (∫ z, occ g f i z*occ g u i z) := by
    have k : Integrable fun x => q i x*u x := (L i).integrable_mul l
    refine ⟨k, (slic i (.of k)).1.2.symm.trans ?_⟩
    --> ⊢ ∫ (x : Fin 16 → Space), (fun z => ∫ (y : Space), q i (i.insertNth y z) * u (i.insertNth y z)) x = ∫ (z : Fin 16 → Space), occ g f i z * occ g u i z
    congr 1; funext z; dsimp only; rw [occ.eq_1 g u, ← integral_const_mul]; congr 1; funext y; simp [q]; /-> z : Fin 16 → Space;  y : Space  ⊢ g y * occ g f i z * u (i.insertNth y z) = occ g f i z * (g y * u (i.insertNth y z)) -/ ring
  have O (i j : Fin 17) (ne : i≠j) (e : i.val<9 ↔ j.val<9) z : occ g (q j) i z=0 := by
    let x : Cf := i.insertNth 0 z
    let w (a b : Space) := f (Function.update (Function.update x i a) j b)
    have A a b : g b*g a*w b a = -(g a*g b*w a b) := by
      rw [← mul_neg, mul_comm (g b)]; congr 1; simp only [w]; rw [← s.2.2.1 i j ne e]; congr 1; funext k; simp only [Function.comp, Function.update_apply, Equiv.swap_apply_def]; /-> k : Fin 17  ⊢ (if k = j then a else if k = i then b else x k) = if (if k = i then j else if k = j then i else k) = j then b else if (if k = i then j else if k = j then i else k) = i then a else x (if k = i then j else if k = j then i else k) -/ grind
    have S := integral_integral_swap (f := fun a b => g a*g b*w a b) ((I.mul_prod I).mul_bdd (g := fun p : Space × Space => w p.1 p.2) (Continuous.aestronglyMeasurable (by simp only [w]; fun_prop)) (.of_forall fun p => show ‖w p.1 p.2‖≤C from hC _))
    --> S : ∫ (x : Space), ∫ (y : Space), g x * g y * w x y ∂volume ∂volume = ∫ (y : Space), ∫ (x : Space), g x * g y * w x y ∂volume ∂volume
    conv at S => rhs; enter [2,a,2,b]; rw [A]
    --> S : … = ∫ (a : Space), ∫ (b : Space), -(g a * g b * w a b) ∂volume ∂volume
    simp only [integral_neg] at S
    --> S : … = -∫ (x : Space), ∫ (y : Space), g x * g y * w x y ∂volume ∂volume
    trans g (x j)*∫ a, ∫ b, g a*g b*w a b
    --> ⊢ occ g (q j) i z = g (x j) * ∫ (a : Space) (b : Space), g a * g b * w a b
    · have e y : i.insertNth y z=Function.update x i y := by simp [x]
      simp only [occ, q, e, Fin.insertNth_removeNth, Function.update_of_ne ne.symm, ← integral_const_mul, w]; congr! 4; /-> x✝¹ x✝ : Space  ⊢ g x✝¹ * (g (x j) * (g x✝ * f (Function.update (Function.update x i x✝¹) j x✝))) = g (x j) * (g x✝¹ * g x✝ * f (Function.update (Function.update x i x✝¹) j x✝)) -/ ring
    --> ⊢ g (x j) * ∫ (a : Space) (b : Space), g a * g b * w a b = 0
    exact mul_eq_zero_of_right _ (by linarith only [S])
  have B0 : 0≤B := h.2 ▸ integral_nonneg fun _ => sq_nonneg _
  have K (T : Finset (Fin 17)) (e : ∀ i ∈ T, ∀ j ∈ T, (i.val<9 ↔ j.val<9)) : ∑ i ∈ T, n i≤B := by
    have a : HI (fun x => (∑ i ∈ T, q i x)^2) (B*∑ i ∈ T, n i) := by
      refine (HI.sum T fun i hi => HI.sum T fun j hj => (?_ : HI (fun x => q i x*q j x) (if i=j then B*n i else 0))).cg (fun x => by rw [sq,sum_mul_sum]) (by simp [mul_sum])
      --> i : Fin 17;  hi : i ∈ T;  j : Fin 17;  hj : j ∈ T
      --> ⊢ HI (fun x => q i x * q j x) (if i = j then B * n i else 0)
      split_ifs with k
      --> k : i = j  ⊢ HI (fun x => q i x * q j x) (B * n i)
      · simpa [k,sq] using Q j
      --> k : ¬i = j  ⊢ HI (fun x => q i x * q j x) 0
      · simpa [O i j k (e i hi j hj)] using R i (L j)
    have b : HI (fun x => (∑ i ∈ T, q i x)*f x) (∑ i ∈ T, n i) := (HI.sum T fun i _ => R i (cf.memLp_of_hasCompactSupport s.2.1)).cg (fun _ => sum_mul ..) (by simp only [n,sq])
    generalize ∑ i ∈ T, n i=S at a b
    --> S : ℝ;  a : HI (fun x => (∑ i ∈ T, q i x) ^ 2) (B * S);  b : HI (fun x => (∑ i ∈ T, q i x) * f x) S
    --> ⊢ S ≤ B
    have := (((a.sub (b.mul (2*S))).add (HI.mul ⟨sqint cf s.2.1,s.2.2.2⟩ (S^2))).cg (g := fun x => (∑ i ∈ T, q i x-S*f x)^2) (fun _ => by ring) rfl).2
    --> this : ∫ (x : Cf), (fun x => (∑ i ∈ T, q i x - S * f x) ^ 2) x = B * S - 2 * S * S + S ^ 2 * 1
    have := (integral_nonneg fun _ => sq_nonneg _).trans_eq this
    --> this : 0 ≤ B * S - 2 * S * S + S ^ 2 * 1
    by_contra! k; /-> k : B < S  ⊢ False -/ nlinarith only [this,k,B0]
  rw [← sum_filter_add_sum_filter_not univ (fun i : Fin 17 => i.val<9), two_mul]
  --> ⊢ (∑ x with ↑x < 9, ∫ (z : Fin 16 → Space), occ g f x z ^ 2) + ∑ x with ¬↑x < 9, ∫ (z : Fin 16 → Space), occ g f x z ^ 2 ≤ B + B
  exact add_le_add (K _ (by grind)) (K _ (by grind))
lemma domi {f g w : Cf → ℝ} (s : Mol.IsState f) (c : Continuous g) (n : ∀ x, g x≠0) (I : Integrable fun x => w x*g x) : Integrable fun x => w x*f x^2 := by
  have cf := s.1.continuous
  --> cf : Continuous f
  have k : Continuous fun x => f x*(f x/g x) := cf.mul (cf.div c n)
  obtain ⟨C,h⟩ := k.bounded_above_of_compact_support s.2.1.mul_right
  --> C : ℝ;  h : ∀ (x : Cf), ‖f x * (f x / g x)‖ ≤ C
  exact (I.mul_bdd k.aestronglyMeasurable (.of_forall h)).congr (.of_forall fun x => by have := n x; dsimp only; /-> x : Cf;  this : g x ≠ 0  ⊢ w x * g x * (f x * (f x / g x)) = w x * f x ^ 2 -/ field_simp)
lemma int1 {f} (s : Mol.IsState f) (i c) : Integrable fun x : Cf => 1/‖x i-c‖*f x^2 :=
  domi s (g := fun x => ∏ k, G 1 0 (x k)) (by unfold G; fun_prop) (fun x => by unfold G; positivity) ((((Gc one_pos 0 c).prd (HI.pi fun _ : Fin 16 => Gint one_pos 0)).comp (volume_preserving_piFinSuccAbove (fun _ => Space) i)).cg (fun x => by rw [Fin.prod_univ_succAbove _ i]; simp [Fin.removeNth]; ring) rfl).1
lemma int2 {f} (s : Mol.IsState f) {i j} (n : j≠i) : (Integrable fun x : Cf => 1/‖x i-x j‖*f x^2) ∧ ∀ᵐ x : Cf, 0<‖x i-x j‖ := by
  obtain ⟨m, rfl⟩ := Fin.exists_succAbove_eq n
  --> m : Fin 16;  n : i.succAbove m ≠ i
  --> ⊢ Integrable (fun x => 1 / ‖x i - x (i.succAbove m)‖ * f x ^ 2) volume ∧ ∀ᵐ (x : Cf), 0 < ‖x i - x (i.succAbove m)‖
  have M : MeasurePreserving (fun x : Cf => ((x i, x (i.succAbove m)), fun k : Fin 15 => x (i.succAbove (m.succAbove k)))) :=
    (MeasurePreserving.symm _ volume_preserving_prodAssoc).comp (((MeasurePreserving.id volume).prod (volume_preserving_piFinSuccAbove (fun _ => Space) m)).comp (volume_preserving_piFinSuccAbove (fun _ => Space) i))
  have a : ∀ᵐ x : Space × Space, 0<‖x.1-x.2‖ := by
    refine (Measure.ae_prod_iff_ae_ae (measurableSet_lt (by fun_prop) (by fun_prop))).2 (.of_forall fun x => ?_)
    --> x : Space  ⊢ ∀ᵐ (y : Space), 0 < ‖(x, y).1 - (x, y).2‖
    simpa only [norm_sub_rev x] using aed x
  exact ⟨domi s (g := fun x => ∏ k, G 1 0 (x k)) (by unfold G; fun_prop) (fun x => by unfold G; positivity) ((((Gcc one_pos one_pos 0 0).prd (HI.pi fun _ : Fin 15 => Gint one_pos 0)).comp M).cg (fun x => by rw [Fin.prod_univ_succAbove _ i, Fin.prod_univ_succAbove _ m]; ring) rfl).1, M.quasiMeasurePreserving.ae (Measure.quasiMeasurePreserving_fst.ae a)⟩
def NN (p t : ℕ) (x : Space) := ∑ k ∈ range (ng p t), gw p t k*G (ga p t k) (ax (gc p t k)) x
section
variable (F : Facts)
include F
lemma wtp {t} (h : t ∈ range nt) : 0<wt t ∧ 0<al t := by
  obtain ⟨a,b,_⟩ := F.1.2 t (mem_range.1 h); have := sub_pos.2 b; have := a.trans_lt b
  --> a : 0 ≤ tt t;  b : tt t < tt (t + 1);  right✝ : ∀ p < 2, ∀ k < ng p t, 0 < gb p t k
  --> this✝ : 0 < tt (t + 1) - tt t;  this : 0 < tt (t + 1)
  unfold wt al; /-> ⊢ 0 < 2 / √Real.pi * (tt (t + 1) - tt t) ∧ 0 < 2 * ((tt t ^ 2 + tt t * tt (t + 1) + tt (t + 1) ^ 2) / 3) -/ constructor <;> positivity
lemma layers {d : ℝ} (h : 0<d) : ∑ t ∈ range nt, wt t*Real.exp (-(al t/2)*d^2)≤1/d := by
  rw [← invg h]; simp only [wt, mul_assoc, ← mul_sum]; gcongr
  --> ⊢ ∑ i ∈ range nt, (tt (i + 1) - tt i) * Real.exp (-(al i / 2) * d ^ 2) ≤ ∫ (t : ℝ) in Set.Ioi 0, Real.exp (-d ^ 2 * t ^ 2)
  trans ∫ t in tt 0..tt nt, Real.exp (-d^2*t^2)
  --> ⊢ … ≤ ∫ (t : ℝ) in tt 0..tt nt, Real.exp (-d ^ 2 * t ^ 2)
  · rw [← intervalIntegral.sum_integral_adjacent_intervals fun _ _ => by iI]
    --> ⊢ … ≤ ∑ k ∈ range nt, ∫ (x : ℝ) in tt k..tt (k + 1), Real.exp (-d ^ 2 * x ^ 2)
    refine sum_le_sum fun t ht => ?_
    --> t : ℕ;  ht : t ∈ range nt
    --> ⊢ (tt (t + 1) - tt t) * Real.exp (-(al t / 2) * d ^ 2) ≤ ∫ (x : ℝ) in tt t..tt (t + 1), Real.exp (-d ^ 2 * x ^ 2)
    refine le_trans (le_of_eq ?_) (ftc (F.1.2 t (mem_range.1 ht)).2.1.le (fun x => ((((hasDerivAt_id' x).const_mul (1+al t/2*d^2)).fun_sub ((hasDerivAt_pow 3 x).const_mul (d^2/3))).mul_const (Real.exp (-(al t/2)*d^2)))) (by fun_prop) fun x _ _ => ?_)
    --> ⊢ … = ((1 + al t / 2 * d ^ 2) * tt (t + 1) - d ^ 2 / 3 * tt (t + 1) ^ 3) * Real.exp (-(al t / 2) * d ^ 2) - ((1 + al t / 2 * d ^ 2) * tt t - d ^ 2 / 3 * tt t ^ 3) * Real.exp (-(al t / 2) * d ^ 2)
    · generalize Real.exp _=e; unfold al; /-> e : ℝ  ⊢ (tt (t + 1) - tt t) * e = ((1 + 2 * ((tt t ^ 2 + tt t * tt (t + 1) + tt (t + 1) ^ 2) / 3) / 2 * d ^ 2) * tt (t + 1) - d ^ 2 / 3 * tt (t + 1) ^ 3) * e - ((1 + 2 * ((tt t ^ 2 + tt t * tt (t + 1) + tt (t + 1) ^ 2) / 3) / 2 * d ^ 2) * tt t - d ^ 2 / 3 * tt t ^ 3) * e -/ ring
    --> x : ℝ;  x✝¹ : tt t < x;  x✝ : x < tt (t + 1)
    --> ⊢ ((1 + al t / 2 * d ^ 2) * 1 - d ^ 2 / 3 * (↑3 * x ^ (3 - 1))) * Real.exp (-(al t / 2) * d ^ 2) ≤ Real.exp (-d ^ 2 * x ^ 2)
    rw [← le_div_iff₀ (Real.exp_pos _), ← Real.exp_sub]; refine le_trans (le_of_eq ?_) (Real.add_one_le_exp _); norm_num; /-> ⊢ 1 + al t / 2 * d ^ 2 - d ^ 2 / 3 * (3 * x ^ 2) = -(d ^ 2 * x ^ 2) + al t / 2 * d ^ 2 + 1 -/ ring
  --> ⊢ ∫ (t : ℝ) in tt 0..tt nt, Real.exp (-d ^ 2 * t ^ 2) ≤ ∫ (t : ℝ) in Set.Ioi 0, Real.exp (-d ^ 2 * t ^ 2)
  have : 0≤tt nt := by
    have k := F.1; generalize nt=n at k; rcases n with _|n
    --> k : tt 0 = 0 ∧ ∀ t < 0, 0 ≤ tt t ∧ tt t < tt (t + 1) ∧ ∀ p < 2, ∀ k < ng p t, 0 < gb p t k
    --> ⊢ 0 ≤ tt 0
    · exact k.1.ge
    --> n : ℕ;  k : tt 0 = 0 ∧ ∀ t < n + 1, 0 ≤ tt t ∧ tt t < tt (t + 1) ∧ ∀ p < 2, ∀ k < ng p t, 0 < gb p t k
    --> ⊢ 0 ≤ tt (n + 1)
    have := k.2 n (by omega); /-> this : 0 ≤ tt n ∧ tt n < tt (n + 1) ∧ ∀ p < 2, ∀ k < ng p n, 0 < gb p n k -/ linarith [this.1,this.2.1]
  rw [F.1.1, intervalIntegral.integral_of_le this]
  --> ⊢ ∫ (x : ℝ) in Set.Ioc 0 (tt nt), Real.exp (-d ^ 2 * x ^ 2) ∂volume ≤ …
  exact setIntegral_mono_set (integrable_exp_neg_mul_sq (by positivity)).integrableOn (.of_forall fun _ => Real.exp_nonneg _) (.of_forall fun _ h => h.1)
lemma onsager {p} (hp : p<2) (c : ℕ → Fin 17 → ℝ) (hc : ∀ t i, 0≤c t i ∧ c t i≤1) (x : Cf) (h : ∀ i j, j≠i → 0<‖x i-x j‖) : ∑ i, ∑ t ∈ range nt, wt t*c t i*(NN p t (x i)-c t i/2)-∑ t ∈ range nt, wt t*selfE p t/2 ≤ ∑ i, ∑ j ∈ Iio i, 1/‖x i-x j‖ := by
  trans ∑ t ∈ range nt, wt t*∑ i, ∑ j ∈ Iio i, c t i*c t j*Real.exp (-(al t/2)*‖x i-x j‖^2)
  swap
  --> ⊢ ∑ t ∈ range nt, wt t * ∑ i, ∑ j < i, c t i * c t j * Real.exp (-(al t / 2) * ‖x i - x j‖ ^ 2) ≤ ∑ i, ∑ j < i, 1 / ‖x i - x j‖
  · simp only [mul_sum]; rw [sum_comm]; refine sum_le_sum fun i _ => ?_
    --> i : Fin 17;  x✝ : i ∈ univ
    --> ⊢ ∑ x_1 ∈ range nt, ∑ i_1 < i, wt x_1 * (c x_1 i * c x_1 i_1 * Real.exp (-(al x_1 / 2) * ‖x i - x i_1‖ ^ 2)) ≤ ∑ j < i, 1 / ‖x i - x j‖
    rw [sum_comm]; refine sum_le_sum fun j hj => le_trans (sum_le_sum fun t ht => ?_) (layers F (h i j (mem_Iio.1 hj).ne))
    --> j : Fin 17;  hj : j ∈ Iio i;  t : ℕ;  ht : t ∈ range nt
    --> ⊢ wt t * (c t i * c t j * Real.exp (-(al t / 2) * ‖x i - x j‖ ^ 2)) ≤ wt t * Real.exp (-(al t / 2) * ‖x i - x j‖ ^ 2)
    exact mul_le_mul_of_nonneg_left (mul_le_of_le_one_left (Real.exp_nonneg _) (mul_le_one₀ (hc t i).2 (hc t j).1 (hc t j).2)) (wtp F ht).1.le
  --> ⊢ … ≤ ∑ t ∈ range nt, wt t * ∑ i, ∑ j < i, c t i * c t j * Real.exp (-(al t / 2) * ‖x i - x j‖ ^ 2)
  rw [sum_comm, ← sum_sub_distrib]; refine sum_le_sum fun t ht => ?_
  --> t : ℕ;  ht : t ∈ range nt
  --> ⊢ ∑ x_1, wt t * c t x_1 * (NN p t (x x_1) - c t x_1 / 2) - wt t * selfE p t / 2 ≤ …
  obtain ⟨w,a⟩ := wtp F ht
  --> w : 0 < wt t;  a : 0 < al t
  have b k (hk : k ∈ range (ng p t)) := (F.1.2 t (mem_range.1 ht)).2.2 p hp k (mem_range.1 hk)
  --> b : ∀ k ∈ range (ng p t), 0 < gb p t k
  have g := gvpos (add_pos a a)
  --> g : 0 < gv (al t + al t)
  have A := ((HI.bil1 univ univ (c t) (c t) fun i _ j _ => Gov (add_pos a a) (x i) (x j)).div (gv (al t+al t))).cg (w := ∑ i, ∑ j, c t i*c t j*Real.exp (-(al t/2)*‖x i-x j‖^2)) (fun _ => rfl) (by
    --> ⊢ ∑ i, ∑ j, … = (∑ i, ∑ j, c t i * c t j * ov (al t) (al t) (‖x i - x j‖ ^ 2)) / gv (al t + al t)
    simp only [sum_div, ov, show al t*al t/(al t+al t)=al t/2 by field_simp; ring]; generalize gv (al t+al t)=v at g; congr! 2; /-> v : ℝ;  g : 0 < v;  x✝¹ : Fin 17;  a✝¹ : x✝¹ ∈ univ;  x✝ : Fin 17;  a✝ : x✝ ∈ univ  ⊢ c t x✝¹ * c t x✝ * Real.exp (-(al t / 2) * ‖x x✝¹ - x x✝‖ ^ 2) = c t x✝¹ * c t x✝ * (Real.exp (-(al t / 2) * ‖x x✝¹ - x x✝‖ ^ 2) * v) / v -/ field_simp)
  --> A : HI (fun x_1 => ((∑ i, c t i * G (al t) (x i) x_1) * ∑ j, c t j * G (al t) (x j) x_1) / gv (al t + al t)) (∑ i, ∑ j, c t i * c t j * Real.exp (-(al t / 2) * ‖x i - x j‖ ^ 2))
  have B := ((HI.bil1 univ _ (c t) (gs p t) fun i _ k hk => Gov (add_pos a (b k hk)) (x i) (ax (gc p t k))).div (gv (al t+al t))).cg (w := ∑ i, c t i*NN p t (x i)) (fun _ => rfl) (by
    --> ⊢ ∑ i, c t i * NN p t (x i) = (∑ i, ∑ j ∈ range (ng p t), c t i * gs p t j * ov (al t) (gb p t j) (‖x i - ax (gc p t j)‖ ^ 2)) / gv (al t + al t)
    simp only [sum_div, ov, NN, mul_sum, gw, ga, G]; congr! 2; /-> x✝¹ : Fin 17;  a✝¹ : x✝¹ ∈ univ;  a✝ : x✝ ∈ range (ng p t)  ⊢ c t x✝¹ * (gs p t x✝ * gv (al t + gb p t x✝) / gv (al t + al t) * Real.exp (-(al t * gb p t x✝ / (al t + gb p t x✝)) * ‖x x✝¹ - ax (gc p t x✝)‖ ^ 2)) = c t x✝¹ * gs p t x✝ * (Real.exp (-(al t * gb p t x✝ / (al t + gb p t x✝)) * ‖x x✝¹ - ax (gc p t x✝)‖ ^ 2) * gv (al t + gb p t x✝)) / gv (al t + al t) -/ ring)
  --> B : HI (fun x_1 => ((∑ i, c t i * G (al t) (x i) x_1) * ∑ j ∈ range (ng p t), gs p t j * G (gb p t j) (ax (gc p t j)) x_1) / gv (al t + al t)) (∑ i, c t i * NN p t (x i))
  have C := ((HI.bil1 _ _ (gs p t) (gs p t) fun i hi k hk => Gov (add_pos (b i hi) (b k hk)) (ax (gc p t i)) (ax (gc p t k))).div (gv (al t+al t))).cg (w := selfE p t) (fun _ => rfl) (by simp only [nsq]; /-> ⊢ selfE p t = (∑ x ∈ range (ng p t), ∑ x_1 ∈ range (ng p t), gs p t x * gs p t x_1 * ov (gb p t x) (gb p t x_1) (((ax (gc p t x)).ofLp 0 - (ax (gc p t x_1)).ofLp 0) ^ 2 + ((ax (gc p t x)).ofLp 1 - (ax (gc p t x_1)).ofLp 1) ^ 2 + ((ax (gc p t x)).ofLp 2 - (ax (gc p t x_1)).ofLp 2) ^ 2)) / gv (al t + al t) -/ simp [ax,selfE])
  --> C : HI (fun x => ((∑ i ∈ range (ng p t), gs p t i * G (gb p t i) (ax (gc p t i)) x) * ∑ j ∈ range (ng p t), gs p t j * G (gb p t j) (ax (gc p t j)) x) / gv (al t + al t)) (selfE p t)
  have P := HI.le (f := fun _ => 0) (v := 0) (by simp [HI]) ((A.sub (B.mul 2)).add C) (.of_forall fun y => by
    --> y : Space
    --> ⊢ 0 ≤ ((∑ i, c t i * G (al t) (x i) y) * ∑ j, c t j * G (al t) (x j) y) / gv (al t + al t) - 2 * (((∑ i, c t i * G (al t) (x i) y) * ∑ j ∈ range (ng p t), gs p t j * G (gb p t j) (ax (gc p t j)) y) / gv (al t + al t)) + ((∑ i ∈ range (ng p t), gs p t i * G (gb p t i) (ax (gc p t i)) y) * ∑ j ∈ range (ng p t), gs p t j * G (gb p t j) (ax (gc p t j)) y) / gv (al t + al t)
    linear_combination div_nonneg (sq_nonneg (∑ i, c t i*G (al t) (x i) y-∑ k ∈ range (ng p t), gs p t k*G (gb p t k) (ax (gc p t k)) y)) g.le)
  --> P : 0 ≤ ∑ i, ∑ j, c t i * c t j * Real.exp (-(al t / 2) * ‖x i - x j‖ ^ 2) - 2 * ∑ i, c t i * NN p t (x i) + selfE p t
  rw [half _ fun i j => by rw [norm_sub_rev, mul_comm (c t i)]] at P
  --> P : 0 ≤ 2 * ∑ i, ∑ j < i, … + ∑ i, c t i * c t i * Real.exp (-(al t / 2) * ‖x i - x i‖ ^ 2) - 2 * ∑ i, c t i * NN p t (x i) + selfE p t
  have e : ∑ i, wt t*c t i*(NN p t (x i)-c t i/2)=wt t*(∑ i, c t i*NN p t (x i)-(∑ i, c t i*c t i*Real.exp (-(al t/2)*‖x i-x i‖^2))/2) := by
    rw [sum_div, ← sum_sub_distrib, mul_sum]; refine sum_congr rfl fun _ _ => ?_; simp; /-> x✝¹ : Fin 17;  x✝ : x✝¹ ∈ univ  ⊢ wt t * c t x✝¹ * (NN p t (x x✝¹) - c t x✝¹ / 2) = wt t * (c t x✝¹ * NN p t (x x✝¹) - c t x✝¹ * c t x✝¹ / 2) -/ ring
  linear_combination e+wt t/2*P
end

lemma faste (p i j t k e) : fast p i j t k e=gaff i j (gw p t k) (ga p t k) (gc p t k) e := by
  have m (w x : ℝ) : min (w*Real.exp x) 0=min w 0*Real.exp x := by rw [min_mul_of_nonneg _ _ (Real.exp_nonneg x), zero_mul]
  simp only [gaff,aff,← mul_assoc,m]
  simp only [fast,Er,Fr,Gr,Hr,Ez,Fz,Gz,rem,q0,mul_add,Real.exp_add]
  split_ifs <;> ring
lemma AFs (i j x n) (v : ℕ → ℕ → ℝ) : AF i j x (fun e => ∑ k ∈ range n, v k e)=∑ k ∈ range n, AF i j x (v k) := by simp only [AF,sum_sub_distrib,sum_add_distrib,sum_mul,sum_div]
lemma AFa (i j x) (v w : ℕ → ℝ) : AF i j x (fun e => v e+w e)=AF i j x v+AF i j x w := by unfold AF; /-> ⊢ (fun e => v e + w e) 0 + (fun e => v e + w e) 1 * (x.1 ^ 2 - sm i) + (fun e => v e + w e) 2 * (x.2.1 - zm j) - (fun e => v e + w e) 3 / x.1 = v 0 + v 1 * (x.1 ^ 2 - sm i) + v 2 * (x.2.1 - zm j) - v 3 / x.1 + (w 0 + w 1 * (x.1 ^ 2 - sm i) + w 2 * (x.2.1 - zm j) - w 3 / x.1) -/ ring
lemma AFm (i j x c) (v : ℕ → ℝ) : AF i j x (fun e => c*v e)=c*AF i j x v := by unfold AF; /-> ⊢ (fun e => c * v e) 0 + (fun e => c * v e) 1 * (x.1 ^ 2 - sm i) + (fun e => c * v e) 2 * (x.2.1 - zm j) - (fun e => c * v e) 3 / x.1 = c * (v 0 + v 1 * (x.1 ^ 2 - sm i) + v 2 * (x.2.1 - zm j) - v 3 / x.1) -/ ring
lemma AFd (i j x) : AF i j x (fun e => dl e 0)=1 := by simp [AF,dl]
section
variable {i j l : ℕ} {x : P3} (h : x ∈ bx (j,i,l)) (r : 0≤rr i)
include h
lemma zdev : |x.2.1-zm j|≤hz j/2 := by have := h.2.1; unfold zm hz; rw [abs_le]; /-> this : x.2.1 ∈ Set.Ioc (zz (j, i, l).1) (zz ((j, i, l).1 + 1))  ⊢ -((zz (j + 1) - zz j) / 2) ≤ x.2.1 - (zz j + zz (j + 1)) / 2 ∧ x.2.1 - (zz j + zz (j + 1)) / 2 ≤ (zz (j + 1) - zz j) / 2 -/ constructor <;> linarith [this.1,this.2]
lemma affl (c a b) : AF i j x (aff j c a b)≤a+b*(‖cyl x-ax c‖^2-q0 i j c) := by
  have := pow_le_pow_left₀ (abs_nonneg _) (zdev h) 2; rw [sq_abs] at this
  --> this : (x.2.1 - zm j) ^ 2 ≤ (hz j / 2) ^ 2
  simp [cyld,AF,aff,q0]; /-> ⊢ a + min b 0 * (hz j / 2) ^ 2 + b * (x.1 ^ 2 - sm i) + 2 * b * (zm j - c) * (x.2.1 - zm j) ≤ a + b * (x.1 ^ 2 + (x.2.1 - c) ^ 2 - (sm i + (zm j - c) ^ 2)) -/ linear_combination mul_le_mul_of_nonpos_left this (min_le_right b 0)+(x.2.1-zm j)^2*min_le_left b 0
include r
lemma gaffl (w c) {a} (ha : 0≤a) : AF i j x (gaff i j w a c)≤w*G a (ax c) (cyl x) := by
  refine (affl h c _ _).trans ?_
  --> ⊢ w * Real.exp (-a * q0 i j c) + min (w * Real.exp (-a * q0 i j c)) 0 * rem (a * (ms i + |zm j - c| * hz j + (hz j / 2) ^ 2)) + -a * (w * Real.exp (-a * q0 i j c)) * (‖cyl x - ax c‖ ^ 2 - q0 i j c) ≤ w * G a (ax c) (cyl x)
  have A : |‖cyl x-ax c‖^2-q0 i j c| ≤ ms i+|zm j-c| *hz j+(hz j/2)^2 := by
    have a : |x.1^2-sm i| ≤ ms i := by have := h.1; unfold sm ms; rw [abs_le]; /-> this : x.1 ∈ Set.Ioc (rr (j, i, l).2.1) (rr ((j, i, l).2.1 + 1))  ⊢ -((rr (i + 1) ^ 2 - rr i ^ 2) / 2) ≤ x.1 ^ 2 - (rr i ^ 2 + rr (i + 1) ^ 2) / 2 ∧ x.1 ^ 2 - (rr i ^ 2 + rr (i + 1) ^ 2) / 2 ≤ (rr (i + 1) ^ 2 - rr i ^ 2) / 2 -/ constructor <;> nlinarith [this.1,this.2]
    rw [show ‖cyl x-ax c‖^2-q0 i j c=(x.1^2-sm i)+(zm j-c)*(2*(x.2.1-zm j))+(x.2.1-zm j)^2 by rw [cyld,q0]; /-> ⊢ x.1 ^ 2 + (x.2.1 - c) ^ 2 - (sm i + (zm j - c) ^ 2) = … -/ ring]
    --> ⊢ |x.1 ^ 2 - sm i + (zm j - c) * (2 * (x.2.1 - zm j)) + (x.2.1 - zm j) ^ 2| ≤ …
    refine (abs_add_three _ _ _).trans ?_
    --> ⊢ |x.1 ^ 2 - sm i| + |(zm j - c) * (2 * (x.2.1 - zm j))| + |(x.2.1 - zm j) ^ 2| ≤ …
    rw [abs_mul,abs_mul,abs_pow,abs_two]; grw [a, zdev h]; apply le_of_eq; /-> ⊢ ms i + |zm j - c| * (2 * (hz j / 2)) + (hz j / 2) ^ 2 = ms i + |zm j - c| * hz j + (hz j / 2) ^ 2 -/ ring
  replace A := mul_le_mul_of_nonneg_left A ha
  --> A : a * |‖cyl x - ax c‖ ^ 2 - q0 i j c| ≤ a * (ms i + |zm j - c| * hz j + (hz j / 2) ^ 2)
  generalize a*(ms i+|zm j-c| *hz j+(hz j/2)^2)=D at A
  --> D : ℝ;  A : a * |‖cyl x - ax c‖ ^ 2 - q0 i j c| ≤ D
  --> ⊢ w * Real.exp (-a * q0 i j c) + … * rem D + … ≤ w * G a (ax c) (cyl x)
  obtain ⟨d,e⟩ : ∃ d, d= -a*(‖cyl x-ax c‖^2-q0 i j c) := ⟨_,rfl⟩
  have B : |d|≤D := by rwa [e,abs_mul,abs_neg,abs_of_nonneg ha]
  have R0 : 0≤rem d := by unfold rem; /-> ⊢ 0 ≤ Real.exp d - 1 - d -/ linarith [Real.add_one_le_exp d]
  have R1 : rem d≤rem D := by
    trans rem |d|
    --> ⊢ rem d ≤ rem |d|
    · rcases le_total 0 d with k|k
      --> k : 0 ≤ d
      · rw [abs_of_nonneg k]
      --> k : d ≤ 0
      have := Real.sinh_le_self_iff.2 k
      --> this : Real.sinh d ≤ d
      rw [Real.sinh_eq] at this; rw [abs_of_nonpos k]; unfold rem; /-> this : (Real.exp d - Real.exp (-d)) / 2 ≤ d  ⊢ Real.exp d - 1 - d ≤ Real.exp (-d) - 1 - -d -/ linarith
    --> ⊢ rem |d| ≤ rem D
    have := Real.add_one_le_exp (D-|d|); rw [Real.exp_sub, le_div_iff₀ (Real.exp_pos _)] at this
    --> this : (D - |d| + 1) * Real.exp |d| ≤ Real.exp D
    unfold rem; /-> ⊢ Real.exp |d| - 1 - |d| ≤ Real.exp D - 1 - D -/ nlinarith only [this,B,Real.one_le_exp (abs_nonneg d)]
  rw [show G a (ax c) (cyl x)=Real.exp (-a*q0 i j c)*Real.exp d by rw [← Real.exp_add,e,G]; congr 1; ring, ← mul_assoc w]
  --> ⊢ … ≤ w * Real.exp (-a * q0 i j c) * Real.exp d
  generalize w*Real.exp (-a*q0 i j c)=f
  --> f : ℝ  ⊢ f + min f 0 * rem D + -a * f * (‖cyl x - ax c‖ ^ 2 - q0 i j c) ≤ f * Real.exp d
  linear_combination mul_le_mul_of_nonpos_left R1 (min_le_right f 0)+rem d*min_le_left f 0+f*rem.eq_1 d-f*e
lemma caffl (w c) : AF i j x (caff i j w c)≤ -w*(1/‖cyl x-ax c‖) := by
  have x0 := r.trans_lt h.1.1; have b0 : 0<rr (i+1) := x0.trans_le h.1.2
  --> x0 : 0 < x.1
  have e := cyld x c; have A := affl h c
  --> e : ‖cyl x - ax c‖ ^ 2 = x.1 ^ 2 + (x.2.1 - c) ^ 2
  --> A : ∀ (a b : ℝ), AF i j x (aff j c a b) ≤ a + b * (‖cyl x - ax c‖ ^ 2 - q0 i j c)
  have xd : x.1≤‖cyl x-ax c‖ := le_of_sq_le_sq (by rw [e]; simp; positivity) (norm_nonneg _)
  generalize ‖cyl x-ax c‖=d at *
  --> d : ℝ;  e : d ^ 2 = x.1 ^ 2 + (x.2.1 - c) ^ 2
  --> A : ∀ (a b : ℝ), AF i j x (aff j c a b) ≤ a + b * (d ^ 2 - q0 i j c);  xd : x.1 ≤ d
  --> ⊢ AF i j x (caff i j w c) ≤ -w * (1 / d)
  have d0 := x0.trans_le xd
  --> d0 : 0 < d
  unfold caff; dsimp only; split_ifs with a b
  --> a : w < 0
  --> ⊢ (AF i j x fun e => aff j c (-w / √(q0 i j c)) (w / (2 * √(q0 i j c) ^ 3)) e) ≤ -w * (1 / d)
  · refine (A _ _).trans ?_
    --> ⊢ -w / √(q0 i j c) + w / (2 * √(q0 i j c) ^ 3) * (d ^ 2 - q0 i j c) ≤ -w * (1 / d)
    have q : 0<q0 i j c := by unfold q0 sm; /-> ⊢ 0 < (rr i ^ 2 + rr (i + 1) ^ 2) / 2 + (zm j - c) ^ 2 -/ positivity
    have s := Real.sqrt_pos.2 q; have t := Real.sq_sqrt q.le
    --> s : 0 < √(q0 i j c);  t : √(q0 i j c) ^ 2 = q0 i j c
    generalize √(q0 i j c)=y at s t
    --> y : ℝ;  s : 0 < y;  t : y ^ 2 = q0 i j c
    --> ⊢ -w / y + w / (2 * y ^ 3) * (d ^ 2 - q0 i j c) ≤ -w * (1 / d)
    have := neg_pos.2 a
    --> this : 0 < -w
    rw [← t, ← sub_nonneg]; /-> ⊢ 0 ≤ -w * (1 / d) - (-w / y + w / (2 * y ^ 3) * (d ^ 2 - y ^ 2)) -/ exact le_of_le_of_eq (b := (-w)*(d-y)^2*(d+2*y)/(2*y^3*d)) (by positivity) (by field_simp; /-> ⊢ -(w * (d - y) ^ 2 * (d + y * 2)) = w * (-(y ^ 3 * 2) - d * (-(y ^ 2 * 2) + (d ^ 2 - y ^ 2))) -/ ring)
  --> a : ¬w < 0;  b : rr i ^ 2 + max (|zm j - c| - hz j / 2) 0 ^ 2 < 1e-6
  --> ⊢ (AF i j x fun e => w * dl e 3) ≤ -w * (1 / d)
  · simp [AF,dl]; /-> ⊢ w * d⁻¹ ≤ w / x.1 -/ exact div_le_div_of_nonneg_left (not_lt.1 a) x0 xd
  --> a : ¬w < 0;  b : ¬rr i ^ 2 + max (|zm j - c| - hz j / 2) 0 ^ 2 < 1e-6
  --> ⊢ (AF i j x fun e => chord i j w c (√(rr i ^ 2 + max (|zm j - c| - hz j / 2) 0 ^ 2)) (√(rr (i + 1) ^ 2 + (|zm j - c| + hz j / 2) ^ 2)) e) ≤ -w * (1 / d)
  refine (A _ _).trans ?_
  have z := zdev h
  --> z : |x.2.1 - zm j| ≤ hz j / 2  ⊢ (long)
  have X : √(rr i^2+max (|zm j-c|-hz j/2) 0^2)≤d := by
    rw [Real.sqrt_le_left d0.le, e, ← sq_abs (_-c)]; gcongr; /-> ⊢ rr i ≤ x.1 -/ exact h.1.1.le
    --> ⊢ max (|zm j - c| - hz j / 2) 0 ≤ |x.2.1 - c|
    exact max_le (by linarith [abs_sub_le (zm j) x.2.1 c, abs_sub_comm (zm j) x.2.1]) (abs_nonneg _)
  have Y : d≤√(rr (i+1)^2+(|zm j-c|+hz j/2)^2) := by
    apply Real.le_sqrt_of_sq_le; rw [e, ← sq_abs (_-c)]; gcongr; exact h.1.2; /-> ⊢ |x.2.1 - c| ≤ |zm j - c| + hz j / 2 -/ linarith [abs_sub_le x.2.1 (zm j) c]
  have P : 0<√(rr i^2+max (|zm j-c|-hz j/2) 0^2) := Real.sqrt_pos.2 (lt_of_lt_of_le (by norm_num) (not_lt.1 b))
  generalize √(rr i^2+max (|zm j-c|-hz j/2) 0^2)=u at *
  --> u : ℝ;  X : u ≤ d;  P : 0 < u
  --> ⊢ -w * (u ^ 2 + u * √… + √(rr (i + 1) ^ 2 + (|zm j - c| + hz j / 2) ^ 2) ^ 2 - q0 i j c) / (u * √(rr (i + 1) ^ 2 + (|zm j - c| + hz j / 2) ^ 2) * (u + √(rr (i + 1) ^ 2 + (|zm j - c| + hz j / 2) ^ 2))) + w / (u * √(rr (i + 1) ^ 2 + (|zm j - c| + hz j / 2) ^ 2) * (u + √(rr (i + 1) ^ 2 + (|zm j - c| + hz j / 2) ^ 2))) * (d ^ 2 - q0 i j c) ≤ -w * (1 / d)
  generalize √(rr (i+1)^2+(|zm j-c|+hz j/2)^2)=v at *
  --> v : ℝ;  Y : d ≤ v
  --> ⊢ -w * (u ^ 2 + u * v + v ^ 2 - q0 i j c) / (u * v * (u + v)) + w / (u * v * (u + v)) * (d ^ 2 - q0 i j c) ≤ -w * (1 / d)
  have := d0.trans_le Y; have := sub_nonneg.2 X; have := sub_nonneg.2 Y; have := not_lt.1 a
  --> this✝² : 0 < v;  this✝¹ : 0 ≤ d - u;  this✝ : 0 ≤ v - d;  this : 0 ≤ w
  rw [← sub_nonneg]; /-> ⊢ 0 ≤ -w * (1 / d) - (… + …) -/ exact le_of_le_of_eq (b := w*(d-u)*(v-d)*(d+u+v)/(d*u*v*(u+v))) (by positivity) (by field_simp; /-> ⊢ w * (d - u) * (v - d) * (d + u + v) = w * (-(u * v * (u + v)) - d * (-(u * (u + v) + v ^ 2 - q0 i j c) + (d ^ 2 - q0 i j c))) -/ ring)
end
def CH (p t : ℕ) := stepf fun c => chi p c.2.1 c.1 t
def VS (p : ℕ) (x : Space) := ∑ t ∈ range nt, wt t*CH p t x*(NN p t x-CH p t x/2)
def VV (p : ℕ) (x : Space) := mu p+∑ n ∈ range 4, -ch p n*(1/‖x-ax (nucz n)‖)+VS p x
lemma cover (f : ℕ → ℝ) (n) {x} (a : f 0<x) (b : x≤f n) : ∃ i<n, x ∈ Set.Ioc (f i) (f (i+1)) := by
  induction n with
  | zero => linarith
  | succ n ih =>
    rcases le_or_gt x (f n) with h|h
    · obtain ⟨i,k,l⟩ := ih h; exact ⟨i,by omega,l⟩
    exact ⟨n,by omega,h,b⟩
def AA := mean fun x : Cf => ∑ i, 1/‖x i-!₂[0,0,-1.921]‖
section
variable (F : Facts)
include F
lemma CHb (p t x) : 0≤CH p t x ∧ CH p t x≤1 := by rcases stepc F x with h|⟨c,h⟩ <;> simp [CH,h,chi]
lemma Vin {p} (hp : p<2) : ∀ c ∈ IC, ∀ x ∈ bx c, co (cyl x)=x → AF c.2.1 c.1 x (vv p c.2.1 c.1)≤VV p (cyl x) := by
  rintro ⟨j,i,l⟩ hc x h e
  --> j i l : ℕ;  hc : (j, i, l) ∈ IC;  x : P3;  h : x ∈ bx (j, i, l);  e : co (cyl x) = x
  --> ⊢ AF (j, i, l).2.1 (j, i, l).1 x (vv p (j, i, l).2.1 (j, i, l).1) ≤ VV p (cyl x)
  have r := r0 F (mIC.1 hc).2.1
  --> r : 0 ≤ rr (j, i, l).2.1
  unfold vv VV; simp only [faste,AFa,AFs,AFm,AFd,mul_one]
  --> ⊢ mu p + ∑ k ∈ range 4, AF i j x (caff i j (ch p k) (nucz k)) + ∑ x_1 ∈ range nt, wt x_1 * chi p i j x_1 * (∑ k ∈ range (ng p x_1), AF i j x (gaff i j (gw p x_1 k) (ga p x_1 k) (gc p x_1 k)) + -chi p i j x_1 / 2) ≤ mu p + ∑ n ∈ range 4, -ch p n * (1 / ‖cyl x - ax (nucz n)‖) + VS p (cyl x)
  refine add_le_add (add_le_add le_rfl (sum_le_sum fun n _ => caffl h r _ _)) (sum_le_sum fun t ht => ?_)
  --> t : ℕ;  ht : t ∈ range nt
  --> ⊢ wt t * chi p i j t * (∑ k ∈ range (ng p t), AF i j x (gaff i j (gw p t k) (ga p t k) (gc p t k)) + -chi p i j t / 2) ≤ wt t * CH p t (cyl x) * (NN p t (cyl x) - CH p t (cyl x) / 2)
  rw [show CH p t (cyl x)=chi p i j t by rw [CH,stepf,e,ind1 F hc h]]
  --> ⊢ … ≤ wt t * chi p i j t * (NN p t (cyl x) - chi p i j t / 2)
  obtain ⟨w,a⟩ := wtp F ht
  --> w : 0 < wt t;  a : 0 < al t
  refine mul_le_mul_of_nonneg_left ?_ (mul_nonneg w.le (le_max_left _ _))
  --> ⊢ … + -chi p i j t / 2 ≤ NN p t (cyl x) - chi p i j t / 2
  rw [neg_div, ← sub_eq_add_neg]
  --> ⊢ … - chi p i j t / 2 ≤ NN p t (cyl x) - chi p i j t / 2
  refine sub_le_sub_right (sum_le_sum fun k hk => gaffl h r _ _ ?_) _
  --> k : ℕ;  hk : k ∈ range (ng p t)  ⊢ 0 ≤ ga p t k
  have := (F.1.2 t (mem_range.1 ht)).2.2 p hp k (mem_range.1 hk); unfold ga; /-> this : 0 < gb p t k  ⊢ 0 ≤ al t * gb p t k / (al t + gb p t k) -/ positivity
lemma Vout {p} (hp : p<2) (x) (h : ∀ c ∈ IC, co x ∉ bx c) (ne : 0<(co x).1) : 0≤VV p x := by
  obtain ⟨a,b,c,d⟩ := F.2.2.1
  --> a : 1000 ≤ rr nr;  b : zz 0 ≤ -1006;  c : 1006 ≤ zz nz
  --> d : ∀ p < 2, ∑ n ∈ range 4, max (ch p n) 0 / 1000 ≤ mu p
  have far n : 1000≤‖x-ax (nucz n)‖ := by
    by_contra! k
    --> k : ‖x - ax (nucz n)‖ < 1000  ⊢ False
    have e : ‖x-ax (nucz n)‖^2=(co x).1^2+(x 2-nucz n)^2 := by rw [nsq]; /-> ⊢ (x.ofLp 0 - (ax (nucz n)).ofLp 0) ^ 2 + (x.ofLp 1 - (ax (nucz n)).ofLp 1) ^ 2 + (x.ofLp 2 - (ax (nucz n)).ofLp 2) ^ 2 = … -/ simp [co,ax,Complex.sq_norm,Complex.normSq_add_mul_I]
    have q := pow_lt_pow_left₀ k (norm_nonneg _) two_ne_zero
    --> q : ‖x - ax (nucz n)‖ ^ 2 < 1000 ^ 2
    have z := abs_lt_of_sq_lt_sq' (a := x 2-nucz n) (b := 1000) (by linarith [sq_nonneg (co x).1]) (by simp)
    --> z : -1000 < x.ofLp 2 - nucz n ∧ x.ofLp 2 - nucz n < 1000
    have y : -6≤nucz n ∧ nucz n≤6 := by unfold nucz; /-> ⊢ (-6 ≤ if n = 0 then -5.657 else if n = 1 then -1.921 else if n = 2 then 2.648 else 0.43) ∧ (if n = 0 then -5.657 else if n = 1 then -1.921 else if n = 2 then 2.648 else 0.43) ≤ 6 -/ split_ifs <;> norm_num
    obtain ⟨i,i1,i2⟩ := cover rr nr (F.2.1.1.trans_lt ne) (le_trans (by nlinarith only [e,q,sq_nonneg (x 2-nucz n)]) a)
    --> i : ℕ;  i1 : i < nr;  i2 : (co x).1 ∈ Set.Ioc (rr i) (rr (i + 1))
    obtain ⟨j,j1,j2⟩ := cover zz nz (x := x 2) (by linarith [z.1,y.1]) (by linarith [z.2,y.2])
    --> j : ℕ;  j1 : j < nz;  j2 : x.ofLp 2 ∈ Set.Ioc (zz j) (zz (j + 1))
    obtain ⟨l,l1,l2⟩ := cover th na (x := (co x).2.2) (by simpa [th,co] using Complex.neg_pi_lt_arg _) (by rw [thn F]; /-> ⊢ (co x).2.2 ≤ Real.pi -/ exact Complex.arg_le_pi _)
    --> l : ℕ;  l1 : l < na;  l2 : (co x).2.2 ∈ Set.Ioc (th l) (th (l + 1))
    exact h (j,i,l) (mIC.2 ⟨j1,i1,l1⟩) ⟨i2,j2,l2⟩
  rw [VV, show VS p x=0 by simp [VS,CH,step0 h]]; simp only [neg_mul,sum_neg_distrib]
  --> ⊢ 0 ≤ mu p + -∑ x_1 ∈ range 4, ch p x_1 * (1 / ‖x - ax (nucz x_1)‖) + 0
  have : ∑ n ∈ range 4, ch p n*(1/‖x-ax (nucz n)‖) ≤ mu p := le_trans (sum_le_sum fun n _ => by rw [mul_one_div]; exact div_le_div₀ (le_max_right _ _) (le_max_left _ _) (by simp) (far n)) (d p hp)
  linarith
lemma lower {p} (hp : p<2) {f} (s : Mol.IsState f) : low p+nuclearRepulsion nuclei ≤ Mol.energy f-lam p*AA f := by
  have cf := s.1.continuous
  --> cf : Continuous f
  have N : HI _ _ := ⟨sqint cf s.2.1,s.2.2.2⟩
  --> N : HI (fun x => f x ^ 2) 1
  have T i k := HI.of (sqint (PDc s.1 i k) (s.2.1.fderiv_apply ℝ _))
  --> T : ∀ (i : Fin 17) (k : Fin 3), HI (fun x => PD i k f x ^ 2) (∫ (x : Cf), PD i k f x ^ 2)
  have V i : Integrable fun x : Cf => VV p (x i)*f x^2 := by
    have b t {g : Cf → ℝ} (I : Integrable g) : Integrable fun x => CH p t (x i)*g x := I.bdd_mul (c := 1) (Measurable.aestronglyMeasurable (by unfold CH; fun_prop)) (.of_forall fun x => by rw [Real.norm_of_nonneg (CHb F _ _ _).1]; /-> t : ℕ;  g : Cf → ℝ;  I : Integrable g volume;  x : Cf  ⊢ CH p t (x i) ≤ 1 -/ exact (CHb F _ _ _).2)
    have n t : Integrable fun x : Cf => NN p t (x i)*f x*f x := Continuous.integrable_of_hasCompactSupport (by unfold NN G; fun_prop) s.2.1.mul_left
    refine ((((N.mul (mu p)).add (HI.sum (range 4) fun n _ => (HI.of (int1 s i (ax (nucz n)))).mul (-ch p n))).add (HI.sum (range nt) fun t _ => ((HI.of (b t (n t))).sub ((HI.of (b t (b t N.1))).div 2)).mul (wt t))).cg (fun x => ?_) rfl).1
    --> x : Fin 17 → Space
    --> ⊢ VV p (x i) * f x ^ 2 = mu p * f x ^ 2 + ∑ i_1 ∈ range 4, -ch p i_1 * (1 / ‖x i - ax (nucz i_1)‖ * f x ^ 2) + ∑ i_1 ∈ range nt, wt i_1 * (CH p i_1 (x i) * (NN p i_1 (x i) * f x * f x) - CH p i_1 (x i) * (CH p i_1 (x i) * f x ^ 2) / 2)
    simp only [VV,VS,add_mul,sum_mul,mul_assoc]; congr 1; /-> ⊢ ∑ x_1 ∈ range nt, wt x_1 * (CH p x_1 (x i) * ((NN p x_1 (x i) - CH p x_1 (x i) / 2) * f x ^ 2)) = ∑ x_1 ∈ range nt, wt x_1 * (CH p x_1 (x i) * (NN p x_1 (x i) * (f x * f x)) - CH p x_1 (x i) * (CH p x_1 (x i) * f x ^ 2) / 2) -/ exact sum_congr rfl fun _ _ => by ring
  have P : Integrable fun x => Mol.potential x*f x^2 := (((HI.sum univ fun i _ => (HI.sum (Iio i) fun j h => .of (int2 s (mem_Iio.1 h).ne).1).sub (HI.sum (range 4) fun n _ => (HI.of (int1 s i (ax (nucz n)))).mul (nucq n))).add (N.mul (nuclearRepulsion nuclei))).cg (fun x => by simp only [poteq, add_mul, sum_mul, sub_mul, mul_assoc]) rfl).1
  have A : HI (fun x : Cf => (∑ i, 1/‖x i-ax (nucz 1)‖)*f x^2) (AA f) := ⟨by simp only [sum_mul]; exact integrable_finset_sum _ fun i _ => int1 s i _, rfl⟩
  have O := ((HI.sum univ fun i _ => .of (V i)).add (N.mul (nuclearRepulsion nuclei-17*mu p-∑ t ∈ range nt, wt t*selfE p t/2))).le ((HI.of P).sub (A.mul (lam p))) (by
    --> ⊢ ∀ᵐ (x : Cf), ∑ i, VV p (x i) * f x ^ 2 + (nuclearRepulsion nuclei - 17 * mu p - ∑ t ∈ range nt, wt t * selfE p t / 2) * f x ^ 2 ≤ Mol.potential x * f x ^ 2 - lam p * ((∑ i, 1 / ‖x i - ax (nucz 1)‖) * f x ^ 2)
    have : ∀ᵐ x : Cf, ∀ i j, j≠i → 0<‖x i-x j‖ := by simp only [ae_all_iff]; /-> ⊢ ∀ (i i_1 : Fin 17), i_1 ≠ i → ∀ᵐ (a : Cf), 0 < ‖a i - a i_1‖ -/ exact fun i j n => (int2 s n).2
    filter_upwards [this] with x h
    --> x : Cf;  h : ∀ (i j : Fin 17), j ≠ i → 0 < ‖x i - x j‖
    have o := onsager F hp (fun t i => CH p t (x i)) (fun _ _ => CHb F _ _ _) x h
    --> o : ∑ i, ∑ t ∈ range nt, wt t * CH p t (x i) * (NN p t (x i) - CH p t (x i) / 2) - ∑ t ∈ range nt, wt t * selfE p t / 2 ≤ ∑ i, ∑ j < i, 1 / ‖x i - x j‖
    have e y : VV p y=mu p-∑ n ∈ range 4, nucq n*(1/‖y-ax (nucz n)‖)-lam p*(1/‖y-ax (nucz 1)‖)+VS p y := by simp [VV,sum_range_succ,ch,dl]; /-> ⊢ mu p + (-(nucq 0 * ‖y - ax (nucz 0)‖⁻¹) + (-lam p + -nucq 1) * ‖y - ax (nucz 1)‖⁻¹ + -(nucq 2 * ‖y - ax (nucz 2)‖⁻¹) + -(nucq 3 * ‖y - ax (nucz 3)‖⁻¹)) = mu p - (nucq 0 * ‖y - ax (nucz 0)‖⁻¹ + nucq 1 * ‖y - ax (nucz 1)‖⁻¹ + nucq 2 * ‖y - ax (nucz 2)‖⁻¹ + nucq 3 * ‖y - ax (nucz 3)‖⁻¹) - lam p * ‖y - ax (nucz 1)‖⁻¹ -/ ring
    rw [← sum_mul]; simp only [e,poteq,sum_add_distrib,sum_sub_distrib,← mul_sum,VS,sum_const,card_fin,nsmul_eq_mul]; push_cast
    --> ⊢ (17 * mu p - ∑ x_1, ∑ n ∈ range 4, nucq n * (1 / ‖x x_1 - ax (nucz n)‖) - lam p * ∑ i, 1 / ‖x i - ax (nucz 1)‖ + ∑ x_1, ∑ t ∈ range nt, wt t * CH p t (x x_1) * (NN p t (x x_1) - CH p t (x x_1) / 2)) * f x ^ 2 + … ≤ (∑ x_1, ∑ j < x_1, 1 / ‖x x_1 - x j‖ - ∑ x_1, ∑ n ∈ range 4, nucq n * (1 / ‖x x_1 - ax (nucz n)‖) + nuclearRepulsion nuclei) * f x ^ 2 - …
    linear_combination f x^2*o)
  --> O : (∑ i, ∫ (x : Cf), VV p (x i) * f x ^ 2) + (nuclearRepulsion nuclei - 17 * mu p - ∑ t ∈ range nt, wt t * selfE p t / 2) * 1 ≤ (∫ (x : Fin 17 → Space), Mol.potential x * f x ^ 2) - lam p * AA f
  have Q m (hm : m ∈ range na) k := pauli s (g := phi p m k) ((stepI F _ (continuous_const (y := 1))).cg (fun _ => (mul_one _).symm) rfl).1 (phiN F p (mem_range.1 hm) k)
  --> Q : ∀ m ∈ range na, ∀ (k : ℕ), (∀ (i : Fin 17), Integrable (fun z => occ (phi p m k) f i z ^ 2) volume) ∧ ∑ i, ∫ (z : Fin 16 → Space), occ (phi p m k) f i z ^ 2 ≤ 2 * nrm p (cls m) k
  have B i : 0≤(∑ k, (∫ x, PD i k f x^2)/2+∫ x, VV p (x i)*f x^2)+∑ m ∈ range na, ∑ k ∈ range nk, ∫ z, occ (phi p m k) f i z^2 := by
    obtain ⟨a,b⟩ := slic i ((HI.sum univ fun k _ => (T i k).div 2).add (.of (V i)))
    --> a : HI (fun z => ∫ (y : Space), ∑ i_1, PD i i_1 f (i.insertNth y z) ^ 2 / 2 + VV p (i.insertNth y z i) * f (i.insertNth y z) ^ 2) (∑ i_1, (∫ (x : Cf), PD i i_1 f x ^ 2) / 2 + ∫ (x : Cf), VV p (x i) * f x ^ 2)
    --> b : ∀ᵐ (z : Fin 16 → Space), Integrable (fun y => ∑ i_1, PD i i_1 f (i.insertNth y z) ^ 2 / 2 + VV p (i.insertNth y z i) * f (i.insertNth y z) ^ 2) volume
    refine (integral_nonneg_of_ae (b.mono fun z I => ?_)).trans_eq (a.add (HI.sum _ fun m hm => HI.sum _ fun k _ => .of ((Q m hm k).1 i))).2
    --> z : Fin 16 → Space
    --> I : Integrable (fun y => ∑ i_1, PD i i_1 f (i.insertNth y z) ^ 2 / 2 + VV p (i.insertNth y z i) * f (i.insertNth y z) ^ 2) volume
    --> ⊢ 0 z ≤ (∫ (y : Space), ∑ i_1, PD i i_1 f (i.insertNth y z) ^ 2 / 2 + VV p (i.insertNth y z i) * f (i.insertNth y z) ^ 2) + ∑ i_1 ∈ range na, ∑ i_2 ∈ range nk, occ (phi p i_1 i_2) f i z ^ 2
    simp only [← PDs s.1,Fin.insertNth_apply_same] at I ⊢
    --> I : Integrable (fun y => ∑ x, pd x (fun y => f (i.insertNth y z)) y ^ 2 / 2 + VV p y * f (i.insertNth y z) ^ 2) volume
    --> ⊢ 0 z ≤ (∫ (y : Space), ∑ x, pd x (fun y => f (i.insertNth y z)) y ^ 2 / 2 + VV p y * f (i.insertNth y z) ^ 2) + …
    refine oneb F hp ?_ (Vout F hp) (Vin F hp) I
    --> ⊢ ContDiff ℝ ↑⊤ fun y => f (i.insertNth y z)
    obtain ⟨c,h⟩ := insD i z; simp only [h]; /-> c : Cf;  h : ∀ (y : Space), i.insertNth y z = c + (ContinuousLinearMap.single ℝ (fun x => Space) i) y  ⊢ ContDiff ℝ ↑⊤ fun y => f (c + (ContinuousLinearMap.single ℝ (fun x => Space) i) y) -/ exact s.1.comp (contDiff_const.add (ContinuousLinearMap.contDiff _))
  have C := sum_nonneg (s := univ) fun i _ => B i
  --> C : 0 ≤ ∑ i, ((∑ k, (∫ (x : Cf), PD i k f x ^ 2) / 2 + ∫ (x : Fin 17 → Space), VV p (x i) * f x ^ 2) + ∑ m ∈ range na, ∑ k ∈ range nk, ∫ (z : Fin 16 → Space), occ (phi p m k) f i z ^ 2)
  have D : ∑ i, ∑ m ∈ range na, ∑ k ∈ range nk, ∫ z, occ (phi p m k) f i z^2 ≤ 2*∑ m ∈ range na, ∑ k ∈ range nk, nrm p (cls m) k := by
    rw [sum_comm,mul_sum]; refine sum_le_sum fun m hm => ?_
    --> m : ℕ;  hm : m ∈ range na
    --> ⊢ ∑ x, ∑ k ∈ range nk, ∫ (z : Fin 16 → Space), occ (phi p m k) f x z ^ 2 ≤ 2 * ∑ k ∈ range nk, nrm p (cls m) k
    rw [sum_comm,mul_sum]; /-> ⊢ ∑ y ∈ range nk, ∑ x, ∫ (z : Fin 16 → Space), occ (phi p m y) f x z ^ 2 ≤ ∑ i ∈ range nk, 2 * nrm p (cls m) i -/ exact sum_le_sum fun k _ => (Q m hm k).2
  rw [sum_add_distrib,sum_add_distrib] at C
  --> C : 0 ≤ (∑ x, ∑ k, (∫ (x_1 : Cf), PD x k f x_1 ^ 2) / 2 + ∑ x, ∫ (x_1 : Fin 17 → Space), VV p (x_1 x) * f x_1 ^ 2) + ∑ x, ∑ m ∈ range na, ∑ k ∈ range nk, ∫ (z : Fin 16 → Space), occ (phi p m k) f x z ^ 2
  rw [eneq T (.of P),low]; /-> ⊢ -17 * mu p - ∑ t ∈ range nt, wt t * selfE p t / 2 - 2 * ∑ m ∈ range na, ∑ k ∈ range nk, nrm p (cls m) k + nuclearRepulsion nuclei ≤ (∑ i, ∑ k, (∫ (x : Cf), PD i k f x ^ 2) / 2 + ∫ (x : Fin 17 → Space), Mol.potential x * f x ^ 2) - lam p * AA f -/ linarith only [C,D,O]
lemma final {a b} (l0 : lam 0<0) (l1 : 0<lam 1) (ha : a<(upp-low 0)/lam 0) (hb : (upp-low 1)/lam 1<b) : Claim a ∧ ¬Claim b := by
  have U {E} := upper (E := E) (fun i h => F.2.2.2.2.2.2.1 i (mem_range.1 h)) F.2.2.2.2.2.2.2.1
  --> U : ∀ {E : ℝ}, (∀ (f : (Fin 17 → Space) → ℝ), Mol.IsState f → E ≤ Mol.energy f) → E ≤ upp + nuclearRepulsion nuclei
  have L0 {f} := lower F (p := 0) (f := f) (by omega)
  --> L0 : ∀ {f : (Fin 17 → Space) → ℝ}, Mol.IsState f → low 0 + nuclearRepulsion nuclei ≤ Mol.energy f - lam 0 * AA f
  have L1 {f} := lower F (p := 1) (f := f) (by omega)
  --> L1 : ∀ {f : (Fin 17 → Space) → ℝ}, Mol.IsState f → low 1 + nuclearRepulsion nuclei ≤ Mol.energy f - lam 1 * AA f
  have ne : (Mol.energy '' {f | Mol.IsState f}).Nonempty := by
    by_contra h; /-> h : ¬(Mol.energy '' {f | Mol.IsState f}).Nonempty  ⊢ False -/ linarith [U (E := upp+nuclearRepulsion nuclei+1) fun f s => (h ⟨_,f,s,rfl⟩).elim]
  have bd : BddBelow (Mol.energy '' {f | Mol.IsState f}) := by
    use (lam 1*(low 0+nuclearRepulsion nuclei)-lam 0*(low 1+nuclearRepulsion nuclei))/(lam 1-lam 0)
    --> ⊢ (lam 1 * (low 0 + nuclearRepulsion nuclei) - lam 0 * (low 1 + nuclearRepulsion nuclei)) / (lam 1 - lam 0) ∈ lowerBounds (Mol.energy '' {f | Mol.IsState f})
    rintro _ ⟨f,s,rfl⟩; rw [div_le_iff₀ (by linarith)]; /-> f : (Fin 17 → Space) → ℝ;  s : f ∈ {f | Mol.IsState f}  ⊢ … - … ≤ Mol.energy f * (lam 1 - lam 0) -/ linear_combination lam 1*L0 s+mul_le_mul_of_nonpos_left (L1 s) l0.le
  have u := U (E := Mol.groundEnergy) fun f s => csInf_le bd ⟨f,s,rfl⟩
  --> u : Mol.groundEnergy ≤ upp + nuclearRepulsion nuclei
  let S := {a | ∃ ε>0, ∀ f, Mol.IsState f → Mol.energy f≤Mol.groundEnergy+ε → a≤AA f}
  rw [lt_div_iff_of_neg l0] at ha
  --> ha : upp - low 0 < a * lam 0
  have m : a ∈ S := ⟨_, sub_pos.2 ha, fun f s h => by have := L0 s; by_contra! k; /-> f : (Fin 17 → Space) → ℝ;  s : Mol.IsState f;  h : Mol.energy f ≤ Mol.groundEnergy + (a * lam 0 - (upp - low 0));  this : low 0 + nuclearRepulsion nuclei ≤ Mol.energy f - lam 0 * AA f;  k : AA f < a  ⊢ False -/ linarith [mul_lt_mul_of_neg_left k l0]⟩
  have ub : ∀ c ∈ S, c≤(upp-low 1)/lam 1 := by
    rintro c ⟨e,e0,h⟩; rw [le_div_iff₀ l1]; refine le_of_forall_pos_le_add fun d d0 => ?_
    --> c e : ℝ;  e0 : e > 0
    --> h : ∀ (f : (Fin 17 → Space) → ℝ), Mol.IsState f → Mol.energy f ≤ Mol.groundEnergy + e → c ≤ AA f
    --> d : ℝ;  d0 : 0 < d  ⊢ c * lam 1 ≤ upp - low 1 + d
    obtain ⟨_,⟨f,s,rfl⟩,k⟩ := exists_lt_of_csInf_lt ne (lt_add_of_pos_right Mol.groundEnergy (lt_min e0 d0))
    --> f : (Fin 17 → Space) → ℝ;  s : f ∈ {f | Mol.IsState f};  k : Mol.energy f < Mol.groundEnergy + min e d
    linear_combination lam 1*h f s (by linarith [min_le_left e d])+L1 s+u+k+min_le_right e d
  exact ⟨le_csSup (s := S) ⟨_,ub⟩ m, not_le.2 ((csSup_le ⟨a,m⟩ ub).trans_lt hb)⟩
end
theorem main : Facts → Claim (3.08174) ∧ ¬Claim (13.66965) := by
  intro F
  --> F : Facts
  obtain ⟨a,b,c,d⟩ := F.2.2.2.2.2.2.2.2.1
  --> a : lam 0 < 0;  b : 0 < lam 1;  c : 3.08174 < (upp - low 0) / lam 0
  --> d : (upp - low 1) / lam 1 < 13.66965
  exact final F a b c d
```
